# Be₂²⁺: second level: bounds proved in Lean

## Problem

I want rigorous lower and upper bounds on the second lowest energy level, in hartree, of Be₂²⁺ with its nuclei 2.8 bohr apart, among states with the symmetry ¹Σu⁺ (total spin 0, orbital angular momentum 0 about the axis, even under reflection in a plane that contains the axis, odd under inversion). Each multiplet counts as one level. The Hamiltonian is the nonrelativistic Coulomb one, with fixed point nuclei, and the energy includes their repulsion. The Lean file below gives their positions in bohr.

## Result

The exact value is between -41.3159 and -27.67619. The bounds differ by 33% of the size of the lower one.

## The claim in Lean 4

```lean
import Mathlib

open MeasureTheory

abbrev Space := EuclideanSpace ℝ (Fin 3)

/-- `N` quantum particles: their masses, their potential energy, and a condition on their wave function. -/
structure Particles (N : ℕ) where
  mass : Fin N → ℝ
  potential : (Fin N → Space) → ℝ
  Allowed : ((Fin N → Space) → ℝ) → Prop

def Particles.IsState {N : ℕ} (S : Particles N) (ψ : (Fin N → Space) → ℝ) : Prop :=
  ContDiff ℝ (⊤ : ℕ∞) ψ ∧ HasCompactSupport ψ ∧ S.Allowed ψ ∧ ∫ x, ψ x ^ 2 = 1

noncomputable def kinetic {N : ℕ} (mass : Fin N → ℝ) (ψ : (Fin N → Space) → ℝ)
    (x : Fin N → Space) : ℝ :=
  ∑ i, ∑ k, fderiv ℝ ψ x (Pi.single i (EuclideanSpace.single k 1)) ^ 2 / (2 * mass i)

noncomputable def Particles.energy {N : ℕ} (S : Particles N) (ψ : (Fin N → Space) → ℝ) : ℝ :=
  ∫ x, (kinetic S.mass ψ x + S.potential x * ψ x ^ 2)

noncomputable def Particles.groundEnergy {N : ℕ} (S : Particles N) : ℝ :=
  sInf (S.energy '' {ψ | S.IsState ψ})

/-- The Pauli principle for electrons, of which the first `up` have spin up and the rest spin down. -/
def Pauli {N : ℕ} (up : ℕ) (ψ : (Fin N → Space) → ℝ) : Prop :=
  ∀ i j : Fin N, i ≠ j → (i.val < up ↔ j.val < up) → ∀ x, ψ (x ∘ Equiv.swap i j) = -ψ x

/-- The Coulomb energy of electrons at `x`, among nuclei given as (charge, position). -/
noncomputable def coulomb {N : ℕ} (nuclei : List (ℝ × Space)) (x : Fin N → Space) : ℝ :=
  ∑ i, ((∑ j ∈ Finset.Iio i, 1 / ‖x i - x j‖) - (nuclei.map fun n => n.1 / ‖x i - n.2‖).sum)

/-- The Coulomb repulsion of the nuclei, with each pair counted once. -/
noncomputable def nuclearRepulsion : List (ℝ × Space) → ℝ
  | [] => 0
  | n :: rest => (rest.map fun m => n.1 * m.1 / ‖n.2 - m.2‖).sum + nuclearRepulsion rest

/-- `N` electrons, `up` of them with spin up, among fixed nuclei. -/
noncomputable def molecule (N up : ℕ) (nuclei : List (ℝ × Space)) : Particles N where
  mass _ := 1
  potential x := coulomb nuclei x + nuclearRepulsion nuclei
  Allowed := Pauli up

/-- The same particles, with a further condition on their wave function. -/
def Particles.restrict {N : ℕ} (S : Particles N) (P : ((Fin N → Space) → ℝ) → Prop) : Particles N :=
  { S with Allowed := fun ψ => S.Allowed ψ ∧ P ψ }

/-- The same particles, with `V` added to their potential energy. -/
def Particles.perturb {N : ℕ} (S : Particles N) (V : (Fin N → Space) → ℝ) : Particles N :=
  { S with potential := fun x => S.potential x + V x }

/-- The energy levels, by the min-max principle. They are counted from 0, with multiplicity. -/
noncomputable def Particles.level {N : ℕ} (S : Particles N) (k : ℕ) : ℝ :=
  sInf {E | ∃ ψ : Fin (k + 1) → (Fin N → Space) → ℝ, ∀ c : Fin (k + 1) → ℝ, ∑ a, c a ^ 2 = 1 →
    S.IsState (∑ a, c a • ψ a) ∧ S.energy (∑ a, c a • ψ a) ≤ E}

noncomputable def mean {N : ℕ} (f ψ : (Fin N → Space) → ℝ) : ℝ :=
  ∫ x, f x * ψ x ^ 2

/-- The value of `A` in the ground state, or its least value if there are several: the lower limit of
`A ψ` as the energy of `ψ` tends to the lowest. -/
noncomputable def Particles.groundValue {N : ℕ} (S : Particles N) (A : ((Fin N → Space) → ℝ) → ℝ) : ℝ :=
  sSup {a | ∃ ε > 0, ∀ ψ, S.IsState ψ → S.energy ψ ≤ S.groundEnergy + ε → a ≤ A ψ}

/-- Fock's condition that the spin can't be raised. With `Pauli up`, it makes the total spin exactly `up - N / 2`. -/
def PureSpin {N : ℕ} (up : ℕ) (ψ : (Fin N → Space) → ℝ) : Prop :=
  ∀ j : Fin N, up ≤ j.val → ∀ x, ψ x = ∑ i : Fin N with i.val < up, ψ (x ∘ Equiv.swap i j)

/-- Applying `g` to all the positions at once multiplies `ψ` by `s`. -/
def HasSign {N : ℕ} (g : Space → Space) (s : ℝ) (ψ : (Fin N → Space) → ℝ) : Prop :=
  ∀ x, ψ (g ∘ x) = s * ψ x

noncomputable def rotateAboutZ (θ : ℝ) (r : Space) : Space :=
  !₂[Real.cos θ * r 0 - Real.sin θ * r 1, Real.sin θ * r 0 + Real.cos θ * r 1, r 2]

/-- `ψ` combines only the total orbital angular momenta `m` and `-m` about the z axis. -/
def HasAxialMomentum {N : ℕ} (m : ℕ) (ψ : (Fin N → Space) → ℝ) : Prop :=
  ∀ θ x, ψ (rotateAboutZ θ ∘ x) + ψ (rotateAboutZ (-θ) ∘ x) = 2 * Real.cos (m * θ) * ψ x

noncomputable def nuclei : List (ℝ × Space) :=
  [(4, !₂[0, 0, -1.4]), (4, !₂[0, 0, 1.4])]

noncomputable def states : Particles 6 :=
  (molecule 6 3 nuclei).restrict fun ψ =>
    PureSpin 3 ψ ∧
    HasAxialMomentum 0 ψ ∧
    HasSign (fun r => !₂[r 0, -r 1, r 2]) 1 ψ ∧
    HasSign (fun r => -r) (-1) ψ

noncomputable def quantity : ℝ :=
  states.level 1

def Claim (bound : ℝ) : Prop :=
  bound ≤ quantity
```

## Numerical facts

These assertions were checked in ball arithmetic. The proof assumes them, as the proposition `Facts` about exact real numbers, with their definitions in the namespace `Numerics`. A body of `...` stands for an array in the certificate.

```python
def clip(k:Nat,x:Real)->Real:
    return x if k==0 else min(x,0)
def al(i:Nat)->Real: ...
def ze(i:Nat)->Real: ...
def co(o:Nat,i:Nat)->Real: ...
def aa(m:Nat)->Real:
    return al(m//2)
def zz(m:Nat)->Real:
    return (-1)**m*ze(m//2)
@table(6,30)
def cc(o:Nat,m:Nat)->Real:
    return ((-1)**m)**o*co(o,m//2)
def cb(p:Real,d:Real)->Real:
    return 2/sqrt(pi)*sqrt(p)*boys(0,p*d)
def pp(m:Nat,n:Nat)->Real:
    return aa(m)+aa(n)
def mu(m:Nat,n:Nat)->Real:
    return aa(m)*aa(n)/pp(m,n)
def pz(m:Nat,n:Nat)->Real:
    return (aa(m)*zz(m)+aa(n)*zz(n))/pp(m,n)
@table(30,30)
def ss(m:Nat,n:Nat)->Real:
    return exp(-mu(m,n)*(zz(m)-zz(n))**2)*sqrt(pi/pp(m,n))**3
@table(30,30,30,30)
def gg(m:Nat,n:Nat,k:Nat,l:Nat)->Real:
    return ss(m,n)*ss(k,l)*cb(pp(m,n)*pp(k,l)/(pp(m,n)+pp(k,l)),(pz(m,n)-pz(k,l))**2)
@table(6,6)
def oS(a:Nat,b:Nat)->Real:
    return sum(cc(a,m)*cc(b,n)*(ss(m,n)) for m in range(30) for n in range(30))
@table(6,6,3)
def oT(a:Nat,b:Nat,k:Nat)->Real:
    return sum(cc(a,m)*cc(b,n)*(ss(m,n)*(2*mu(m,n)-4*mu(m,n)**2*((zz(m)-zz(n))**2 if k==2 else 0))) for m in range(30) for n in range(30))
@table(6,6,2)
def oV(a:Nat,b:Nat,k:Nat)->Real:
    return sum(cc(a,m)*cc(b,n)*(ss(m,n)*cb(pp(m,n),(pz(m,n)-(-1)**k*1.4)**2)) for m in range(30) for n in range(30))
@table(6,6,30,30)
def oH(a:Nat,b:Nat,k:Nat,l:Nat)->Real:
    return sum(cc(a,m)*cc(b,n)*(gg(k,l,m,n)) for m in range(30) for n in range(30))
@table(6,6,6,6)
def oG(a:Nat,b:Nat,c:Nat,d:Nat)->Real:
    return sum(cc(a,m)*cc(b,n)*(oH(c,d,m,n)) for m in range(30) for n in range(30))
def pm(p:Nat,i:Nat,v:Nat)->Nat:
    return v if (p+(1+p//3)*i)%3==2 else (p+(1+p//3)*i)%3
def oo(a:Nat,t:Nat,i:Nat)->Nat:
    return pm(t%6,i,2+2*a+t//36) if i<3 else pm(t//6%6,i,3+2*a-t//36)
def sg(t:Nat)->Real:
    return (-1)**(t//3+t//18)
def dS(a:Nat,b:Nat,t:Nat,u:Nat)->Real:
    return prod(oS(oo(a,t,l),oo(b,u,l)) for l in range(6))
def dR(a:Nat,b:Nat,t:Nat,u:Nat,i:Nat)->Real:
    return prod(1 if l==i else oS(oo(a,t,l),oo(b,u,l)) for l in range(6))
def mS(a:Nat,b:Nat)->Real:
    return sum(sg(t)*sg(u)*(dS(a,b,t,u)) for t in range(72) for u in range(72))
def mT(a:Nat,b:Nat,i:Nat,k:Nat)->Real:
    return sum(sg(t)*sg(u)*(oT(oo(a,t,i),oo(b,u,i),k)*dR(a,b,t,u,i)) for t in range(72) for u in range(72))
def mV(a:Nat,b:Nat,i:Nat,k:Nat)->Real:
    return sum(sg(t)*sg(u)*(oV(oo(a,t,i),oo(b,u,i),k)*dR(a,b,t,u,i)) for t in range(72) for u in range(72))
def mG(a:Nat,b:Nat,i:Nat,j:Nat)->Real:
    return sum(sg(t)*sg(u)*(oG(oo(a,t,i),oo(b,u,i),oo(a,t,j),oo(b,u,j))*prod(1 if l==i or l==j else oS(oo(a,t,l),oo(b,u,l)) for l in range(6))) for t in range(72) for u in range(72))
def mP(a:Nat,b:Nat)->Real:
    return sum(sum(mG(a,b,i,j) if j<i else 0 for j in range(6))-4*(mV(a,b,i,1)+mV(a,b,i,0)) for i in range(6))+40/7*mS(a,b)
def mQ(a:Nat,b:Nat)->Real:
    return (-27.6762)*mS(a,b)-(sum(mT(a,b,i,k)/2 for i in range(6) for k in range(3))+mP(a,b))
assert all(0<aa(m) for m in range(30))
assert 0<mS(0,0) and (mS(0,1)+mS(1,0))**2<4*mS(0,0)*mS(1,1)
assert 0<mQ(0,0) and (mQ(0,1)+mQ(1,0))**2<4*mQ(0,0)*mQ(1,1)
@table(250,21,21)
def tw(a:Nat,i:Nat,k:Nat)->Real:
    return (5/14/250)**i*real(a)**(i-k)*choose(i,k)
@table(250,21,21)
def tv(a:Nat,i:Nat,k:Nat)->Real:
    return (14/5/250)**i*real(a)**(i-k)*choose(i,k)
def r0x0(j:Nat)->Real:
    return (-69415107871161140209/1000000000000000000000000) if j==16 else (11032831861597987727/5000000000000000000000) if j==14 else (-27584163976802641947/1000000000000000000000) if j==12 else (165508371650835725523/1000000000000000000000) if j==10 else (-87908482418692425991/200000000000000000000) if j==8 else (161372493961316411/1000000000000000000) if j==6 else (4218545435787191189/4000000000000000000) if j==4 else (-271248262481782233/400000000000000000) if j==2 else (42778096832581231/160000000000000000) if j==0 else 0
def r0x1(j:Nat)->Real:
    return (2434221997566794127/500000000000000000000) if j==16 else (-412089101749590313/2500000000000000000) if j==14 else (109961283445461640691/50000000000000000000) if j==12 else (-70366420454503160367/5000000000000000000) if j==10 else (1961514387586963873191/50000000000000000000) if j==8 else (-939586616865531727/125000000000000000) if j==6 else (-6994055923948592501/50000000000000000) if j==4 else (8926537852954618973/100000000000000000) if j==2 else (3011313076818224789/20000000000000000) if j==0 else 0
def r0x2(j:Nat)->Real:
    return (5888145771204932041/2500000000000000000000) if j==20 else (-3392124855038473756393/31250000000000000000000) if j==18 else (12600300516448298211046241/6250000000000000000000000) if j==16 else (-598126872699130041240273/31250000000000000000000) if j==14 else (604971477660882506963203/6250000000000000000000) if j==12 else (-1655080922604659048668227/6250000000000000000000) if j==10 else (886985782494526704543409/1250000000000000000000) if j==8 else (-11294433318742985785417/3125000000000000000) if j==6 else (257168071005805600427439/25000000000000000000) if j==4 else (-15595697986963621215593/2500000000000000000) if j==2 else (-9037361340815932056219/1000000000000000000) if j==0 else 0
def r0x3(j:Nat)->Real:
    return (-1263446351218647377/12500000000000000000) if j==20 else (184066458957645398049/39062500000000000000) if j==18 else (-578596825471805011328871/6250000000000000000000) if j==16 else (62246734999663313034283/62500000000000000000) if j==14 else (-251361327377007712468673/39062500000000000000) if j==12 else (1662866386872089915327951/62500000000000000000) if j==10 else (-12462882415399095194027367/156250000000000000000) if j==8 else (319014242618046456550421/1562500000000000000) if j==6 else (-118408593096208031327551/312500000000000000) if j==4 else (147691801649490818930123/625000000000000000) if j==2 else (27134642057261759875339/125000000000000000) if j==0 else 0
# Left out here: 8 repetitive lines, which define r0x4, r0x5, r0x6, r0x7.

def r0x8(j:Nat)->Real:
    return (118177274275755875509/50000000000000000) if j==20 else (-37041781044414138403441/312500000000000000) if j==18 else (1601910827365064082492313/625000000000000000) if j==16 else (-988368648789763688241901/31250000000000000) if j==14 else (1948339938114631536322821/7812500000000000) if j==12 else (-333322523182137798718349/250000000000000) if j==10 else (154645923995320026143892609/31250000000000000) if j==8 else (-489027191648709429168101/39062500000000) if j==6 else (6292033863720025056141463/312500000000000) if j==4 else (-5315390706110153058347797/312500000000000) if j==2 else (6228462931006696757337/31250000000000) if j==0 else 0
def r0x9(j:Nat)->Real:
    return (-3276858182379345601/625000000000000) if j==20 else (16684131815668858730559/62500000000000000) if j==18 else (-114351681343865760128719/19531250000000000) if j==16 else (2292064327557262569617007/31250000000000000) if j==14 else (-460223438155521206276703/781250000000000) if j==12 else (201465533790871494473051/62500000000000) if j==10 else (-7673147060326842447253663/625000000000000) if j==8 else (496363678050221761331973/15625000000000) if j==6 else (-1626816442183914645439839/31250000000000) if j==4 else (285142343552263290162941/6250000000000) if j==2 else (-627933458222308751117/312500000000) if j==0 else 0
# Left out here: 6 repetitive lines, which define r0x10, r0x11, r0x12.

def r0x13(j:Nat)->Real:
    return 0
@table(14,21)
def c0(i:Nat,j:Nat)->Real:
    return r0x0(j) if i==0 else r0x1(j) if i==1 else r0x2(j) if i==2 else r0x3(j) if i==3 else r0x4(j) if i==4 else r0x5(j) if i==5 else r0x6(j) if i==6 else r0x7(j) if i==7 else r0x8(j) if i==8 else r0x9(j) if i==9 else r0x10(j) if i==10 else r0x11(j) if i==11 else r0x12(j) if i==12 else r0x13(j) if i==13 else 0
@table(250,14,21)
def e0(b:Nat,i:Nat,l:Nat)->Real:
    return sum(c0(i,j)*tv(b,j,l) for j in range(21))
def b0(a:Nat,b:Nat)->Real:
    return sum(clip(k+l,sum(tw(a,i,k)*e0(b,i,l) for i in range(14))) for k in range(14) for l in range(21))
def r1x0(j:Nat)->Real:
    return (-13/20) if j==0 else 0
def r1x1(j:Nat)->Real:
    return (-69415107871161140209/1000000000000000000000000) if j==16 else (11032831861597987727/5000000000000000000000) if j==14 else (-27584163976802641947/1000000000000000000000) if j==12 else (165508371650835725523/1000000000000000000000) if j==10 else (-87908482418692425991/200000000000000000000) if j==8 else (161372493961316411/1000000000000000000) if j==6 else (4218545435787191189/4000000000000000000) if j==4 else (-271248262481782233/400000000000000000) if j==2 else (13/20) if j==1 else (687578096832581231/160000000000000000) if j==0 else 0
def r1x2(j:Nat)->Real:
    return (2434221997566794127/500000000000000000000) if j==16 else (-412089101749590313/2500000000000000000) if j==14 else (109961283445461640691/50000000000000000000) if j==12 else (-70366420454503160367/5000000000000000000) if j==10 else (1961514387586963873191/50000000000000000000) if j==8 else (-939586616865531727/125000000000000000) if j==6 else (-6994055923948592501/50000000000000000) if j==4 else (8991537852954618973/100000000000000000) if j==2 else (3011313076818224789/20000000000000000) if j==0 else 0
def r1x3(j:Nat)->Real:
    return (5888145771204932041/2500000000000000000000) if j==20 else (-3392124855038473756393/31250000000000000000000) if j==18 else (12600300516448298211046241/6250000000000000000000000) if j==16 else (-598126872699130041240273/31250000000000000000000) if j==14 else (604971477660882506963203/6250000000000000000000) if j==12 else (-1655080922604659048668227/6250000000000000000000) if j==10 else (886985782494526704543409/1250000000000000000000) if j==8 else (-11294433318742985785417/3125000000000000000) if j==6 else (257168071005805600427439/25000000000000000000) if j==4 else (-13/20) if j==3 else (-15605772986963621215593/2500000000000000000) if j==2 else (-9037361340815932056219/1000000000000000000) if j==0 else 0
def r1x4(j:Nat)->Real:
    return (-1263446351218647377/12500000000000000000) if j==20 else (184066458957645398049/39062500000000000000) if j==18 else (-578596825471805011328871/6250000000000000000000) if j==16 else (62246734999663313034283/62500000000000000000) if j==14 else (-251361327377007712468673/39062500000000000000) if j==12 else (1662866386872089915327951/62500000000000000000) if j==10 else (-12462882415399095194027367/156250000000000000000) if j==8 else (319014242618046456550421/1562500000000000000) if j==6 else (-118408593096208031327551/312500000000000000) if j==4 else (147691801649490818930123/625000000000000000) if j==2 else (27134642057261759875339/125000000000000000) if j==0 else 0
def r1x5(j:Nat)->Real:
    return (9574843144252326891/5000000000000000000) if j==20 else (-11306624862179171908261/125000000000000000000) if j==18 else (5699603467749982607304099/3125000000000000000000) if j==16 else (-6416277410553873146545707/312500000000000000000) if j==14 else (4455602310226384300753299/31250000000000000000) if j==12 else (-5061054823631947551857987/7812500000000000000) if j==10 else (12865274441316382447882219/6250000000000000000) if j==8 else (-610669948049059864513211/125000000000000000) if j==6 else (497467487314333688498623/62500000000000000) if j==4 else (-66219683907597977796873/12500000000000000) if j==2 else (-86622671370712598064217/31250000000000000) if j==0 else 0
# Left out here: 6 repetitive lines, which define r1x6, r1x7, r1x8.

def r1x9(j:Nat)->Real:
    return (118177274275755875509/50000000000000000) if j==20 else (-37041781044414138403441/312500000000000000) if j==18 else (1601910827365064082492313/625000000000000000) if j==16 else (-988368648789763688241901/31250000000000000) if j==14 else (1948339938114631536322821/7812500000000000) if j==12 else (-333322523182137798718349/250000000000000) if j==10 else (154645923995320026143892609/31250000000000000) if j==8 else (-489027191648709429168101/39062500000000) if j==6 else (6292033863720025056141463/312500000000000) if j==4 else (-5315390706110153058347797/312500000000000) if j==2 else (6228462931006696757337/31250000000000) if j==0 else 0
def r1x10(j:Nat)->Real:
    return (-3276858182379345601/625000000000000) if j==20 else (16684131815668858730559/62500000000000000) if j==18 else (-114351681343865760128719/19531250000000000) if j==16 else (2292064327557262569617007/31250000000000000) if j==14 else (-460223438155521206276703/781250000000000) if j==12 else (201465533790871494473051/62500000000000) if j==10 else (-7673147060326842447253663/625000000000000) if j==8 else (496363678050221761331973/15625000000000) if j==6 else (-1626816442183914645439839/31250000000000) if j==4 else (285142343552263290162941/6250000000000) if j==2 else (-627933458222308751117/312500000000) if j==0 else 0
# Left out here: 6 repetitive lines, which define r1x11, r1x12, r1x13.

@table(14,21)
def c1(i:Nat,j:Nat)->Real:
    return r1x0(j) if i==0 else r1x1(j) if i==1 else r1x2(j) if i==2 else r1x3(j) if i==3 else r1x4(j) if i==4 else r1x5(j) if i==5 else r1x6(j) if i==6 else r1x7(j) if i==7 else r1x8(j) if i==8 else r1x9(j) if i==9 else r1x10(j) if i==10 else r1x11(j) if i==11 else r1x12(j) if i==12 else r1x13(j) if i==13 else 0
@table(250,14,21)
def e1(b:Nat,i:Nat,l:Nat)->Real:
    return sum(c1(i,j)*tv(b,j,l) for j in range(21))
def b1(a:Nat,b:Nat)->Real:
    return sum(clip(k+l,sum(tw(a,i,k)*e1(b,i,l) for i in range(14))) for k in range(14) for l in range(21))
assert all(0<max(b0(a,b),b1(a,b)) for a in range(250) for b in range(250))
```

The certificate's arrays, by value or by size: al = [1200.0, 180.0, 41.0, 11.5, 3.7, 1.27, 0.35, 0.13, 0.045, 0.9, 0.22, 0.9, 0.22, 0.25, 0.08]; ze = [1.4, 1.4, 1.4, 1.4, 1.4, 1.4, 1.4, 1.4, 1.4, 1.2, 1.1, 1.6, 1.7, 0.3, 2.4]; co: 6 × 15.

## Proof

Comments that start with `-->` or `/->` are Lean's own output: what is new in the first goal and its hypotheses before the next tactic, apart from very long entries. In them, … is a subterm that hasn't changed since that goal or hypothesis was last shown.

```lean
open Numerics Finset Real
noncomputable section
inductive Po | c (a:ℝ) | t (a:ℝ) (i j:ℕ) (p:Po)
def Po.e : Po→ℝ→ℝ→ℝ | .c a,_,_ => a | .t a i j p,w,v => a*w^i*v^j+p.e w v
def Po.x : Po→Po | .c _ => .c 0 | .t a i j p => .t (a*i) (i-1) j p.x
def Po.y : Po→Po | .c _ => .c 0 | .t a i j p => .t (a*j) i (j-1) p.y
def PA : Po := (.t (-389899863/400000000) 0 0 (.t (-695686991/2000000000) 0 2 (.t (1206085529/2000000000) 0 4 (.t (-1324219559/10000000000) … (a table of numbers)
def PB : Po := (.t (87846149/6250000) 0 1 (.t (-199559693/12500000) 0 3 (.t (6098325781/1000000000) 0 5 (.t (-9280950689/10000000000) 0 7 (.… (a table of numbers)
def E0:ℝ := -2099/200
def La:ℚ := 13/5
def Ra:ℚ := 31/10
def Co:ℚ := 159399/10000
def FF (w v:ℝ) := (1-196/25*w^2)*(-w^2*PA.x.e w v-PA.e w v^2)+w^2*((196/25-v^2)*(PB.y.e w v-PB.e w v^2)-2*v*PB.e w v)+2*w*PA.e w v-8*w-(1-v^2*w^2)/2*E0
lemma FFe (w v:ℝ) : FF w (-v)=FF w v := by
  simp only [FF,PA,PB,Po.e,Po.x,Po.y]; push_cast; ring
def qb (n:ℕ):ℚ := [3563/10000,3553/1250,2923/1000,10611/5000,2221/1250,197/125,7211/5000].getD n 0
def qs (n:ℕ):ℚ := [29/250,101/50,267/125,563/500,296/375,621/1000,13/25].getD n 0
def qt (n:ℕ):ℚ := [681/2000,3553/2500,2923/2000,10611/10000,2221/2500,197/250,7211/10000].getD n 0
lemma ex0 (w v:ℝ) : ∑ i∈range 14,∑ j∈range 21,c0 i j*w^i*v^j=FF w v-(1-v^2*w^2)/2*La*Ra := by
  simp only [sum_range_succ,sum_range_zero,c0,r0x0,r0x1,r0x2,r0x3,r0x4,r0x5,r0x6,r0x7,r0x8,r0x9,r0x10,r0x11,r0x12,r0x13,Nat.reduceEqDiff,↓reduceIte,FF,PA,PB,Po.e,Po.x,Po.y,E0,La,Ra]; push_cast; ring
lemma ex1 (w v:ℝ) : ∑ i∈range 14,∑ j∈range 21,c1 i j*w^i*v^j=w*FF w v-(1-v^2*w^2)/4*La*(1-v*w) := by
  simp only [sum_range_succ,sum_range_zero,c1,r1x0,r1x1,r1x2,r1x3,r1x4,r1x5,r1x6,r1x7,r1x8,r1x9,r1x10,r1x11,r1x12,r1x13,Nat.reduceEqDiff,↓reduceIte,FF,PA,PB,Po.e,Po.x,Po.y,E0,La,Ra]; push_cast; ring
abbrev X := Fin 6→Space
section
variable {α β:Type} [MeasureSpace α] {f g:α→ℝ} {a b:ℝ}
def HI (f:α→ℝ) (a:ℝ) := Integrable f ∧ ∫ x,f x=a
lemma HI.to (h:HI f a) (e:∀ x,g x=f x) (k:b=a) : HI g b := by rwa [funext e,k]
lemma HI.add (h:HI f a) (k:HI g b) : HI (fun x=>f x+g x) (a+b) := ⟨h.1.add k.1,by rw [integral_add h.1 k.1,h.2,k.2]⟩
lemma HI.sub (h:HI f a) (k:HI g b) : HI (fun x=>f x-g x) (a-b) := ⟨h.1.sub k.1,by rw [integral_sub h.1 k.1,h.2,k.2]⟩
lemma HI.mul (h:HI f a) (c:ℝ) : HI (fun x=>c*f x) (c*a) := ⟨h.1.const_mul c,by rw [integral_const_mul,h.2]⟩
lemma HI.sum (s:Finset β) {f:β→α→ℝ} {a:β→ℝ} (h:∀ i∈s,HI (f i) (a i)) : HI (fun x=>∑ i∈s,f i x) (∑ i∈s,a i) := …  -- left out, as it's much like another proof
lemma bil {n:ℕ} (c d:ℕ→ℝ) {f g:ℕ→α→ℝ} {w:α→ℝ} {v:ℕ→ℕ→ℝ} (h:∀ i<n,∀ j<n,HI (fun x=>f i x*g j x*w x) (v i j)) : HI (fun x=>(∑ i∈range n,c i*f i x)*(∑ i∈range n,d i*g i x)*w x) (∑ i∈range n,∑ j∈range n,c i*d j*v i j) := …  -- left out, as it's much like another proof
lemma bil1 {n:ℕ} (c d:ℕ→ℝ) {f g:ℕ→α→ℝ} {v:ℕ→ℕ→ℝ} (h:∀ i<n,∀ j<n,HI (fun x=>f i x*g j x) (v i j)) : HI (fun x=>(∑ i∈range n,c i*f i x)*(∑ i∈range n,d i*g i x)) (∑ i∈range n,∑ j∈range n,c i*d j*v i j) := by
  simpa using bil c d (f:=f) (g:=g) (v:=v) (n:=n) (w:=fun _=>1) (by simpa using h)
lemma fub [MeasureSpace β] [SFinite (volume:Measure α)] [SFinite (volume:Measure β)] {F:α×β→ℝ} (m:Measurable F) (p:∀ x,0≤F x) (h:∀ x,HI (fun y=>F (x,y)) (f x)) (k:HI f a) : HI F a := …  -- left out, as it's much like another proof
def ov (p q d:ℝ) := exp (-(p*q/(p+q))*d)*√(π/(p+q))^3
lemma ovi {p:ℝ} (hp:0<p) (d:ℝ) : HI (fun t=>ov p (t^2) d) (√π*(√(π/p)^3*cb p d)) := by
  let B (s:ℝ) := ∫ t in (0:ℝ)..s,exp (-(p*d)*t^2)
  have dB (s) : HasDerivAt B (exp (-(p*d)*s^2)) s := (Continuous.integral_hasStrictDerivAt (f:=fun t=>exp (-(p*d)*t^2)) (by fun_prop) 0 s).hasDerivAt
  have D (t:ℝ) : HasDerivAt (fun t=>√π^3/p*B (t/√(p+t^2))) (ov p (t^2) d) t := by
    have q:0<p+t^2 := by positivity
    have r:=sqrt_pos.2 q
    --> r : 0 < √(p + t ^ 2)
    have e:=sq_sqrt q.le
    --> e : √(p + t ^ 2) ^ 2 = p + t ^ 2
    refine (((dB _).comp t ((hasDerivAt_id' t).fun_div (((hasDerivAt_pow 2 t).const_add p).sqrt q.ne') r.ne')).const_mul (√π^3/p)).congr_deriv ?_
    --> ⊢ √π ^ 3 / p * (rexp (-(p * d) * (t / √(p + t ^ 2)) ^ 2) * ((1 * √(p + t ^ 2) - t * (↑2 * t ^ (2 - 1) / (2 * √(p + t ^ 2)))) / √(p + t ^ 2) ^ 2)) = ov p (t ^ 2) d
    rw [ov,sqrt_div pi_pos.le,show -(p*d)*(t/√(p+t^2))^2= -(p*t^2/(p+t^2))*d by rw [div_pow,e];/-> ⊢ -(p * d) * (t ^ 2 / (p + t ^ 2)) = -(p * t ^ 2 / (p + t ^ 2)) * d -/ ring]
    --> ⊢ √π ^ 3 / p * (rexp (-(p * t ^ 2 / (p + t ^ 2)) * d) * …) = rexp (-(p * t ^ 2 / (p + t ^ 2)) * d) * (√π / √(p + t ^ 2)) ^ 3
    norm_num; field_simp; /-> ⊢ √(p + t ^ 2) ^ 2 - t ^ 2 = p -/ linarith
  have T : Filter.Tendsto (fun t=>t/√(p+t^2)) .atTop (nhds 1) := by
    have := (((Filter.tendsto_atTop_add_const_left _ p (Filter.tendsto_pow_atTop two_ne_zero)).const_div_atTop p).const_sub 1).sqrt
    --> this : Filter.Tendsto (fun x => √(1 - p / (p + x ^ 2))) Filter.atTop (nhds √(1 - 0))
    simp only [sub_zero,sqrt_one] at this
    --> this : Filter.Tendsto (fun x => √(1 - p / (p + x ^ 2))) Filter.atTop (nhds 1)
    apply this.congr'
    --> ⊢ (fun x => √(1 - p / (p + x ^ 2))) =ᶠ[Filter.atTop] fun t => t / √(p + t ^ 2)
    filter_upwards [Filter.eventually_ge_atTop 0] with t ht
    --> t : ℝ;  ht : 0 ≤ t  ⊢ √(1 - p / (p + t ^ 2)) = t / √(p + t ^ 2)
    rw [show 1-p/(p+t^2)=t^2/(p+t^2) by field_simp;ring,sqrt_div (sq_nonneg _),sqrt_sq ht]
  have I := integral_Ioi_of_hasDerivAt_of_nonneg' (a:=0) (fun t _=>D t) (fun t _=>by unfold ov;positivity) (((dB 1).continuousAt.tendsto.comp T).const_mul _)
  --> I : ∫ (x : ℝ) in Set.Ioi 0, ov p (x ^ 2) d = √π ^ 3 / p * B 1 - √π ^ 3 / p * B (0 / √(p + 0 ^ 2))
  have J := integral_comp_abs (f:=fun t=>ov p (t^2) d)
  --> J : ∫ (x : ℝ), ov p (|x| ^ 2) d = 2 * ∫ (x : ℝ) in Set.Ioi 0, ov p (x ^ 2) d
  simp only [sq_abs,I,zero_div,show B 0=0 by simp [B],mul_zero,sub_zero] at J
  --> J : ∫ (x : ℝ), ov p (x ^ 2) d = 2 * (√π ^ 3 / p * B 1)
  have b:0<B 1 := intervalIntegral.intervalIntegral_pos_of_pos (Continuous.intervalIntegrable (by fun_prop) _ _) (fun _=>exp_pos _) one_pos
  refine ⟨.of_integral_ne_zero (by rw [J];positivity),?_⟩
  --> ⊢ ∫ (x : ℝ), (fun t => ov p (t ^ 2) d) x = √π * (√(π / p) ^ 3 * cb p d)
  rw [J,cb,show boys 0 (p*d)=B 1 by simp [boys,B],sqrt_div pi_pos.le]
  --> ⊢ 2 * (√π ^ 3 / p * B 1) = √π * ((√π / √p) ^ 3 * (2 / √π * √p * B 1))
  field_simp; /-> ⊢ √p ^ 2 = p -/ exact sq_sqrt hp.le
lemma coul [SFinite (volume:Measure α)] {p d:ℝ} (hp:0<p) (m:Measurable f) (n:Measurable g) (f0:∀ x,0≤f x) (g0:∀ x,0≤g x) (h:∀ t:ℝ,HI (fun x=>f x*exp (-t^2*g x^2)) (a*ov p (t^2) d)) : HI (fun x=>f x*(g x)⁻¹) (a*√(π/p)^3*cb p d) := by
  have k := fub (F:=fun z:ℝ×α=>f z.2*exp (-z.1^2*g z.2^2)) (by fun_prop) (fun _=>mul_nonneg (f0 _) (exp_pos _).le) h ((ovi hp d).mul a)
  --> k : HI (fun z => f z.2 * rexp (-z.1 ^ 2 * g z.2 ^ 2)) (a * (√π * (√(π / p) ^ 3 * cb p d)))
  have l : HI (fun x=>∫ t:ℝ,f x*exp (-t^2*g x^2)) _ := ⟨k.1.integral_prod_right,(integral_prod_symm _ k.1).symm.trans k.2⟩
  --> l : HI (fun x => ∫ (t : ℝ), f x * rexp (-t ^ 2 * g x ^ 2)) (a * (√π * (√(π / p) ^ 3 * cb p d)))
  refine (l.mul (√π)⁻¹).to (fun x=>?_) (by field_simp)
  --> x : α  ⊢ f x * (g x)⁻¹ = (√π)⁻¹ * ∫ (t : ℝ), f x * rexp (-t ^ 2 * g x ^ 2)
  simp_rw [show ∀ t:ℝ,-t^2*g x^2= -g x^2*t^2 from fun t=>by ring]
  --> ⊢ f x * (g x)⁻¹ = (√π)⁻¹ * ∫ (t : ℝ), f x * rexp (-g x ^ 2 * t ^ 2)
  rw [integral_const_mul,integral_gaussian,sqrt_div pi_pos.le,sqrt_sq (g0 x)]; /-> ⊢ f x * (g x)⁻¹ = (√π)⁻¹ * (f x * (√π / g x)) -/ field_simp
lemma hpi [SigmaFinite (volume:Measure α)] {n:ℕ} {f:Fin n→α→ℝ} {a:Fin n→ℝ} (h:∀ i,HI (f i) (a i)) : HI (fun x:Fin n→α=>∏ i,f i (x i)) (∏ i,a i) := …  -- left out, as it's much like another proof
lemma pite {n:ℕ} (i:Fin (n+1)) (a:Fin (n+1)→ℝ) : (∏ l,if l=i then 1 else a l)=∏ l,a (i.succAbove l) := by
  rw [Fin.prod_univ_succAbove _ i]; simp
lemma HI.eqv [MeasureSpace β] (h:HI f a) (e:β≃ᵐα) (m:MeasurePreserving e) : HI (fun x=>f (e x)) a := ⟨m.integrable_comp_of_integrable h.1,(m.integral_comp' f).trans h.2⟩
lemma HI.pr [MeasureSpace β] [SFinite (volume:Measure α)] [SFinite (volume:Measure β)] {g:β→ℝ} (h:HI f a) (k:HI g b) : HI (fun x:α×β=>f x.1*g x.2) (a*b) := ⟨h.1.mul_prod k.1,(integral_prod_mul f g).trans (by rw [h.2,k.2])⟩
lemma hp1 [SigmaFinite (volume:Measure α)] {n:ℕ} {f:Fin (n+1)→α→ℝ} {a:Fin (n+1)→ℝ} (h:∀ i,HI (f i) (a i)) (i) (k:HI g b) : HI (fun x:Fin (n+1)→α=>g (x i)*∏ l,if l=i then 1 else f l (x l)) (b*∏ l,if l=i then 1 else a l) := by
  simp only [pite]
  --> ⊢ HI (fun x => g (x i) * ∏ l, f (i.succAbove l) (x (i.succAbove l))) (b * ∏ l, a (i.succAbove l))
  exact (k.pr (hpi fun l=>h (i.succAbove l))).eqv _ (volume_preserving_piFinSuccAbove (fun _=>α) i)
lemma pull {n:ℕ} (i:Fin (n+1)) (a:Fin (n+1)→ℝ) : ∏ l,a l=a i*∏ l,if l=i then 1 else a l := by rw [pite,Fin.prod_univ_succAbove _ i]
lemma hp2 {f:Fin 6→Space→ℝ} {a:Fin 6→ℝ} (h:∀ i,HI (f i) (a i)) (i j) (e:j≠i) (k:HI (fun x:Space×Space=>f i x.1*f j x.2*‖x.1-x.2‖⁻¹) b) : HI (fun x:X=>(∏ l,f l (x l))*‖x i-x j‖⁻¹) (b*∏ l,if l=i∨l=j then 1 else a l) := by
  obtain ⟨j,rfl⟩ := Fin.exists_succAbove_eq e
  --> j : Fin 5;  e : i.succAbove j ≠ i
  --> k : HI (fun x => f i x.1 * f (i.succAbove j) x.2 * ‖x.1 - x.2‖⁻¹) b
  --> ⊢ HI (fun x => (∏ l, f l (x l)) * ‖x i - x (i.succAbove j)‖⁻¹) (b * ∏ l, if l = i ∨ l = i.succAbove j then 1 else a l)
  have A := (k.pr (hpi fun l=>h (i.succAbove (j.succAbove l)))).eqv MeasurableEquiv.prodAssoc.symm (volume_preserving_prodAssoc.symm _)
  --> A : HI (fun x => f i (MeasurableEquiv.prodAssoc.symm x).1.1 * f (i.succAbove j) (MeasurableEquiv.prodAssoc.symm x).1.2 * ‖(MeasurableEquiv.prodAssoc.symm x).1.1 - (MeasurableEquiv.prodAssoc.symm x).1.2‖⁻¹ * ∏ i_1, f (i.succAbove (j.succAbove i_1)) ((MeasurableEquiv.prodAssoc.symm x).2 i_1)) (b * ∏ i_1, a (i.succAbove (j.succAbove i_1)))
  have B := A.eqv ((MeasurableEquiv.refl Space).prodCongr (MeasurableEquiv.piFinSuccAbove (fun _=>Space) j)) ((MeasurePreserving.id volume).prod (volume_preserving_piFinSuccAbove (fun _=>Space) j))
  refine (B.eqv _ (volume_preserving_piFinSuccAbove (fun _=>Space) i)).to (fun x=>?_) ?_
  --> x : Fin (5 + 1) → Space  ⊢ (long)
  · change _=f i (x i)*f _ (x (i.succAbove j))*‖x i-x (i.succAbove j)‖⁻¹*∏ l,f _ (x (i.succAbove (j.succAbove l)))
    --> ⊢ … = f i (x i) * f (i.succAbove j) (x (i.succAbove j)) * ‖x i - x (i.succAbove j)‖⁻¹ * ∏ l, f (i.succAbove (j.succAbove l)) (x (i.succAbove (j.succAbove l)))
    rw [Fin.prod_univ_succAbove _ i,Fin.prod_univ_succAbove _ j];/-> ⊢ f i (x i) * (… * ∏ i_1, f (i.succAbove (j.succAbove i_1)) (x (i.succAbove (j.succAbove i_1)))) * ‖x i - x (i.succAbove j)‖⁻¹ = f i (x i) * f (i.succAbove j) (x (i.succAbove j)) * ‖x i - x (i.succAbove j)‖⁻¹ * … -/ ring
  --> ⊢ (b * ∏ l, if l = i ∨ l = i.succAbove j then 1 else a l) = b * ∏ i_1, a (i.succAbove (j.succAbove i_1))
  · rw [Fin.prod_univ_succAbove _ i,Fin.prod_univ_succAbove _ j];/-> ⊢ b * ((if i = i ∨ i = i.succAbove j then 1 else a i) * ((if i.succAbove j = i ∨ i.succAbove j = i.succAbove j then 1 else a (i.succAbove j)) * ∏ i_1, if i.succAbove (j.succAbove i_1) = i ∨ i.succAbove (j.succAbove i_1) = i.succAbove j then 1 else a (i.succAbove (j.succAbove i_1)))) = … -/ simp
end
lemma ns (x:Space) : ‖x‖^2=x 0^2+x 1^2+x 2^2 := by simp [EuclideanSpace.norm_sq_eq,Fin.sum_univ_three]
def ga (p:ℝ) (c x:Space) := exp (-p*‖x-c‖^2)
lemma g1 {p:ℝ} (h:0<p) (c:ℝ) : HI (fun x=>exp (-p*(x-c)^2)) √(π/p) := ⟨(integrable_exp_neg_mul_sq h).comp_sub_right c,(integral_sub_right_eq_self (fun x=>exp (-p*x^2)) c).trans (integral_gaussian p)⟩
lemma HI.sp {f:(Fin 3→ℝ)→ℝ} {a} (h:HI f a) : HI (fun x:Space=>f x) a := h.eqv (MeasurableEquiv.toLp 2 _).symm (PiLp.volume_preserving_ofLp _)
lemma gap (p c x) : ga p c x=∏ k,exp (-p*(x k-c k)^2) := by simp [ga,ns,Fin.prod_univ_three,mul_add,exp_add]
lemma gi {p:ℝ} (h:0<p) (c:Space) : HI (ga p c) (√(π/p)^3) := (hpi fun k=>g1 h (c k)).sp.to (gap p c) (by rw [Fin.prod_const])
lemma gm {p q:ℝ} (h:0<p+q) (a b x) : ga p a x*ga q b x=ga (p*q/(p+q)) b a*ga (p+q) ((p+q)⁻¹•(p•a+q•b)) x := by
  simp only [ga,←exp_add,ns];congr 1;simp;field_simp;ring
lemma go {p q:ℝ} (h:0<p+q) (a b) : HI (fun x=>ga p a x*ga q b x) (ov p q (‖a-b‖^2)) := ((gi h _).mul _).to (gm h a b) rfl
lemma gv {p:ℝ} (h:0<p) (a b) : HI (fun x=>ga p a x*‖x-b‖⁻¹) (1*√(π/p)^3*cb p (‖a-b‖^2)) :=
  coul h (by unfold ga;fun_prop) (by fun_prop) (fun _=>(exp_pos _).le) (fun _=>norm_nonneg _) fun t=>by rw [one_mul];/-> ⊢ HI (fun x => ga p a x * rexp (-t ^ 2 * ‖x - b‖ ^ 2)) (ov p (t ^ 2) (‖a - b‖ ^ 2)) -/ exact go (by positivity) a b
lemma gee {p q:ℝ} (h:0<p) (k:0<q) (a b) : HI (fun x:Space×Space=>ga p a x.1*ga q b x.2*‖x.1-x.2‖⁻¹) (√(π/p)^3*√(π/q)^3*cb (p*q/(p+q)) (‖a-b‖^2)) := …  -- left out, as it's proved elsewhere
lemma g2 {p:ℝ} (h:0<p) (a b c:ℝ) : HI (fun x=>(x-a)*(x-b)*exp (-p*(x-c)^2)) ((1/(2*p)+(c-a)*(c-b))*√(π/p)) := by
  have i0:=integrable_exp_neg_mul_sq h
  --> i0 : Integrable (fun x => rexp (-p * x ^ 2)) volume
  have i1:=integrable_mul_exp_neg_mul_sq h
  --> i1 : Integrable (fun x => x * rexp (-p * x ^ 2)) volume
  have i2:=integrable_rpow_mul_exp_neg_mul_sq h (s:=2) (by norm_num)
  --> i2 : Integrable (fun x => x ^ 2 * rexp (-p * x ^ 2)) volume
  have i:=i0.sub ((i2.add (i1.const_mul (2*c-a-b))).const_mul (2*p))
  --> i : Integrable ((fun x => rexp (-p * x ^ 2)) - fun x => 2 * p * ((fun x => x ^ 2 * rexp (-p * x ^ 2)) + fun x => (2 * c - a - b) * (x * rexp (-p * x ^ 2))) x) volume
  have z:=integral_eq_zero_of_hasDerivAt_of_integrable (fun x=>by
    --> x : ℝ
    --> ⊢ HasDerivAt ((fun x => x * rexp (-p * x ^ 2)) + fun x => (2 * c - a - b) * rexp (-p * x ^ 2)) (((fun x => rexp (-p * x ^ 2)) - fun x => 2 * p * ((fun x => x ^ 2 * rexp (-p * x ^ 2)) + fun x => (2 * c - a - b) * (x * rexp (-p * x ^ 2))) x) x) x
    have d:=((hasDerivAt_pow 2 x).const_mul (-p)).exp
    --> d : HasDerivAt (fun x => rexp (-p * x ^ 2)) (rexp (-p * x ^ 2) * (-p * (↑2 * x ^ (2 - 1)))) x
    refine (((hasDerivAt_id' x).mul d).add (d.const_mul (2*c-a-b))).congr_deriv ?_
    --> ⊢ 1 * rexp (-p * x ^ 2) + x * (rexp (-p * x ^ 2) * (-p * (↑2 * x ^ (2 - 1)))) + (2 * c - a - b) * (rexp (-p * x ^ 2) * (-p * (↑2 * x ^ (2 - 1)))) = … x
    simp;ring) i (i1.add (i0.const_mul (2*c-a-b)))
  --> z : ∫ (x : ℝ), ((fun x => rexp (-p * x ^ 2)) - fun x => 2 * p * ((fun x => x ^ 2 * rexp (-p * x ^ 2)) + fun x => (2 * c - a - b) * (x * rexp (-p * x ^ 2))) x) x = 0
  have k:HI _ _:=⟨i.comp_sub_right c,(integral_sub_right_eq_self _ c).trans z⟩
  --> k : HI (fun t => ((fun x => rexp (-p * x ^ 2)) - fun x => 2 * p * ((fun x => x ^ 2 * rexp (-p * x ^ 2)) + fun x => (2 * c - a - b) * (x * rexp (-p * x ^ 2))) x) (t - c)) 0
  refine (((g1 h c).mul (1/(2*p)+(c-a)*(c-b))).sub (k.mul (1/(2*p)))).to (fun x=>?_) (by ring)
  --> x : ℝ
  --> ⊢ … = (1 / (2 * p) + (c - a) * (c - b)) * rexp (-p * (x - c) ^ 2) - 1 / (2 * p) * ((fun x => rexp (-p * x ^ 2)) - fun x => 2 * p * ((fun x => x ^ 2 * rexp (-p * x ^ 2)) + fun x => (2 * c - a - b) * (x * rexp (-p * x ^ 2))) x) (x - c)
  simp;field_simp;/-> ⊢ (x - a) * (x - b) * p * 2 = 1 + p * 2 * (c - a) * (c - b) - (1 - p * (x - c) * 2 * (x - c + (c * 2 - a - b))) -/ ring
def Z (z:ℝ):Space := !₂[0,0,z]
lemma Zn (a b) : ‖Z a-Z b‖^2=(a-b)^2 := by simp [ns,Z]
def ba (m) := ga (aa m) (Z (zz m))
def db (k:Fin 3) (m) (x:Space) := -2*aa m*(x k-Z (zz m) k)*ba m x
lemma bm {m n} (h:0<pp m n) (x) : ba m x*ba n x=exp (-mu m n*(zz m-zz n)^2)*ga (pp m n) (Z (pz m n)) x := by
  rw [ba,ba,gm h,ga,Zn];congr 2
  --> ⊢ (aa m + aa n)⁻¹ • (aa m • Z (zz m) + aa n • Z (zz n)) = Z (pz m n)
  ext k;fin_cases k <;> simp [Z,pz,pp];/-> ⊢ (aa m + aa n)⁻¹ * (aa m * zz m) + (aa m + aa n)⁻¹ * (aa n * zz n) = (aa m * zz m + aa n * zz n) / (aa m + aa n) -/ ring
lemma bt {m n} (h:0<pp m n) (k:Fin 3) : HI (fun x=>db k m x*db k n x) (ss m n*(2*mu m n-4*mu m n^2*(if k.val=2 then (zz m-zz n)^2 else 0))) := by
  refine ((hp1 (fun l=>g1 h (Z (pz m n) l)) k (g2 h (Z (zz m) k) (Z (zz n) k) (Z (pz m n) k))).sp.mul (4*aa m*aa n*exp (-mu m n*(zz m-zz n)^2))).to (fun x=>?_) ?_
  --> x : Space
  --> ⊢ db k m x * db k n x = 4 * aa m * aa n * rexp (-mu m n * (zz m - zz n) ^ 2) * ((x.ofLp k - (Z (zz m)).ofLp k) * (x.ofLp k - (Z (zz n)).ofLp k) * rexp (-pp m n * (x.ofLp k - (Z (pz m n)).ofLp k) ^ 2) * ∏ l, if l = k then 1 else rexp (-pp m n * (x.ofLp l - (Z (pz m n)).ofLp l) ^ 2))
  · have e:=bm h x
    --> e : ba m x * ba n x = rexp (-mu m n * (zz m - zz n) ^ 2) * ga (pp m n) (Z (pz m n)) x
    rw [gap,pull k] at e
    --> e : ba m x * ba n x = rexp (-mu m n * (zz m - zz n) ^ 2) * (rexp (-pp m n * (x.ofLp k - (Z (pz m n)).ofLp k) ^ 2) * ∏ l, if l = k then 1 else rexp (-pp m n * (x.ofLp l - (Z (pz m n)).ofLp l) ^ 2))
    unfold db
    --> ⊢ -2 * aa m * (x.ofLp k - (Z (zz m)).ofLp k) * ba m x * (-2 * aa n * (x.ofLp k - (Z (zz n)).ofLp k) * ba n x) = …
    linear_combination 4*aa m*aa n*(x k-Z (zz m) k)*(x k-Z (zz n) k)*e
  --> ⊢ ss m n * … = 4 * aa m * aa n * rexp (-mu m n * (zz m - zz n) ^ 2) * ((1 / (2 * pp m n) + ((Z (pz m n)).ofLp k - (Z (zz m)).ofLp k) * ((Z (pz m n)).ofLp k - (Z (zz n)).ofLp k)) * √(π / pp m n) * ∏ l, if l = k then 1 else √(π / pp m n))
  · rw [pite,ss,Fin.prod_const]
    --> ⊢ rexp (-mu m n * (zz m - zz n) ^ 2) * √(π / pp m n) ^ 3 * … = … * (… * √(π / pp m n) ^ 2)
    generalize exp _=e;generalize √_=s
    --> e s : ℝ  ⊢ e * s ^ 3 * … = 4 * aa m * aa n * e * (… * s * s ^ 2)
    unfold pp at h
    --> h : 0 < aa m + aa n
    fin_cases k <;> simp [Z,mu,pz,pp] <;> field_simp <;> ring
def orb (o x) := ∑ m∈range 30,cc o m*ba m x
def dor (k o x) := ∑ m∈range 30,cc o m*db k m x
def ps (a) (x:X) := ∑ t∈range 72,sg t*∏ l:Fin 6,orb (oo a t l) (x l)
def dp (a) (i:Fin 6) (k) (x:X) := ∑ t∈range 72,sg t*(dor k (oo a t i) (x i)*∏ l,if l=i then 1 else orb (oo a t l) (x l))
lemma ZZ : ‖Z (-1.4)-Z 1.4‖=14/5 := by rw [←sq_eq_sq₀ (norm_nonneg _) (by norm_num),Zn];/-> ⊢ (-1.4 - 1.4) ^ 2 = (14 / 5) ^ 2 -/ norm_num
lemma pot (x:X) : states.potential x=∑ i,((∑ j,if j < i then ‖x i-x j‖⁻¹ else 0)-4*(‖x i-Z (-1.4)‖⁻¹+‖x i-Z 1.4‖⁻¹))+40/7 := by
  change coulomb [(4,Z (-1.4)),(4,Z 1.4)] x+nuclearRepulsion [(4,Z (-1.4)),(4,Z 1.4)]=_
  --> ⊢ coulomb [(4, Z (-1.4)), (4, Z 1.4)] x + nuclearRepulsion [(4, Z (-1.4)), (4, Z 1.4)] = …
  congr 1
  --> ⊢ coulomb [(4, Z (-1.4)), (4, Z 1.4)] x = ∑ i, ((∑ j, if j < i then ‖x i - x j‖⁻¹ else 0) - 4 * (‖x i - Z (-1.4)‖⁻¹ + ‖x i - Z 1.4‖⁻¹))
  · simp [coulomb,←sum_filter,filter_gt_eq_Iio,div_eq_mul_inv,mul_add]
  --> ⊢ nuclearRepulsion [(4, Z (-1.4)), (4, Z 1.4)] = 40 / 7
  · simp [nuclearRepulsion,ZZ];/-> ⊢ 4 * 4 / (14 / 5) = 40 / 7 -/ norm_num
section
variable (h:Facts)
include h
lemma ppp {m n} (a:m<30) (b:n<30) : 0<pp m n := add_pos (h.1 m a) (h.1 n b)
lemma iS (a b) : HI (fun x=>orb a x*orb b x) (oS a b) := bil1 _ _ fun _ m _ n=>((gi (ppp h m n) _).mul _).to (bm (ppp h m n)) rfl
lemma iT (a b) (k:Fin 3) : HI (fun x=>dor k a x*dor k b x) (oT a b k) := bil1 _ _ fun _ m _ n=>bt (ppp h m n) k
lemma iV (a b k:ℕ) : HI (fun x=>orb a x*orb b x*‖x-Z ((-1)^k*1.4)‖⁻¹) (oV a b k) := bil _ _ fun m M n N=>
  ((gv (ppp h M N) (Z (pz m n)) (Z ((-1)^k*1.4))).mul (exp (-mu m n*(zz m-zz n)^2))).to (fun x=>by rw [bm (ppp h M N),mul_assoc]) (by rw [Zn,ss];/-> ⊢ rexp (-mu m n * (zz m - zz n) ^ 2) * √(π / pp m n) ^ 3 * cb (pp m n) ((pz m n - (-1) ^ k * 1.4) ^ 2) = rexp (-mu m n * (zz m - zz n) ^ 2) * (1 * √(π / pp m n) ^ 3 * cb (pp m n) ((pz m n - (-1) ^ k * 1.4) ^ 2)) -/ ring)
lemma iG (a b c d) : HI (fun x:Space×Space=>orb a x.1*orb b x.1*(orb c x.2*orb d x.2*‖x.1-x.2‖⁻¹)) (oG a b c d) := by
  refine bil _ _ fun m M n N=>?_
  --> m : ℕ;  M : m < 30;  n : ℕ;  N : n < 30
  --> ⊢ HI (fun x => ba m x.1 * ba n x.1 * (orb c x.2 * orb d x.2 * ‖x.1 - x.2‖⁻¹)) (oH c d m n)
  have : HI (fun x:Space×Space=>orb c x.2*orb d x.2*(ba m x.1*ba n x.1*‖x.1-x.2‖⁻¹)) (oH c d m n) := bil _ _ fun k K l L=>
    ((gee (ppp h M N) (ppp h K L) (Z (pz m n)) (Z (pz k l))).mul (exp (-mu m n*(zz m-zz n)^2)*exp (-mu k l*(zz k-zz l)^2))).to (fun x=>by rw [bm (ppp h M N),bm (ppp h K L)];ring) (by rw [Zn,gg,ss,ss];/-> k : ℕ;  K : k < 30;  l : ℕ;  L : l < 30  ⊢ rexp (-mu m n * (zz m - zz n) ^ 2) * √(π / pp m n) ^ 3 * (rexp (-mu k l * (zz k - zz l) ^ 2) * √(π / pp k l) ^ 3) * cb (pp m n * pp k l / (pp m n + pp k l)) ((pz m n - pz k l) ^ 2) = rexp (-mu m n * (zz m - zz n) ^ 2) * rexp (-mu k l * (zz k - zz l) ^ 2) * (√(π / pp m n) ^ 3 * √(π / pp k l) ^ 3 * cb (pp m n * pp k l / (pp m n + pp k l)) ((pz m n - pz k l) ^ 2)) -/ ring)
  exact this.to (fun _=>by ring) rfl
lemma jS (a b) : HI (fun x=>ps a x*ps b x) (mS a b) := bil1 _ _ fun t _ u _=>(hpi fun l:Fin 6=>iS h (oo a t l) (oo b u l)).to (fun x=>prod_mul_distrib.symm) (prod_range _)
lemma jT (a b) (i:Fin 6) (k:Fin 3) : HI (fun x=>dp a i k x*dp b i k x) (mT a b i k) := bil1 _ _ fun t _ u _=>(hp1 (fun l:Fin 6=>iS h (oo a t l) (oo b u l)) i (iT h (oo a t i) (oo b u i) k)).to (fun x=>by simp only [pite,prod_mul_distrib];ring) (by simp only [dR,prod_range,Fin.val_inj])
lemma jV (a b) (i:Fin 6) (k:ℕ) : HI (fun x=>ps a x*ps b x*‖x i-Z ((-1)^k*1.4)‖⁻¹) (mV a b i k) := bil _ _ fun t _ u _=>(hp1 (fun l:Fin 6=>iS h (oo a t l) (oo b u l)) i (iV h (oo a t i) (oo b u i) k)).to (fun x=>by rw [pite];simp only [Fin.prod_univ_succAbove _ i,prod_mul_distrib];ring) (by simp only [dR,prod_range,Fin.val_inj])
lemma jG (a b) (i j:Fin 6) : HI (fun x=>ps a x*ps b x*(if j < i then ‖x i-x j‖⁻¹ else 0)) (if j < i then mG a b i j else 0) := by
  split_ifs with e
  --> e : j < i  ⊢ HI (fun x => ps a x * ps b x * ‖x i - x j‖⁻¹) (mG a b ↑i ↑j)
  · exact bil _ _ fun t _ u _=>(hp2 (fun l:Fin 6=>iS h (oo a t l) (oo b u l)) i j e.ne ((iG h _ _ _ _).to (fun _=>mul_assoc _ _ _) rfl)).to (fun x=>by rw [prod_mul_distrib]) (by simp only [prod_range,Fin.val_inj])
  --> e : ¬j < i  ⊢ HI (fun x => ps a x * ps b x * 0) 0
  · simp [HI]
lemma jP (a b) : HI (fun x=>ps a x*ps b x*states.potential x) (mP a b) := by
  refine ((HI.sum univ fun i _=>(HI.sum univ fun j _=>jG h a b i j).sub (((jV h a b i 1).add (jV h a b i 0)).mul 4)).add ((jS h a b).mul (40/7))).to (fun x=>?_) ?_
  --> x : X
  --> ⊢ … = ∑ i, ((∑ i_1, ps a x * ps b x * if i_1 < i then ‖x i - x i_1‖⁻¹ else 0) - 4 * (ps a x * ps b x * ‖x i - Z ((-1) ^ 1 * 1.4)‖⁻¹ + ps a x * ps b x * ‖x i - Z ((-1) ^ 0 * 1.4)‖⁻¹)) + 40 / 7 * (ps a x * ps b x)
  · simp only [pot,Fin.sum_univ_six,pow_one,pow_zero,neg_mul,one_mul];ring
  --> ⊢ mP a b = ∑ i, ((∑ i_1, if i_1 < i then mG a b ↑i ↑i_1 else 0) - 4 * (mV a b (↑i) 1 + mV a b (↑i) 0)) + 40 / 7 * mS a b
  · simp only [mP,sum_range,Fin.lt_def]
end
def ee (i:Fin 6) (k:Fin 3):X := Pi.single i (EuclideanSpace.single k 1)
lemma dline {f:X→ℝ} (h:ContDiff ℝ (⊤:ℕ∞) f) (x v:X) : HasDerivAt (fun t:ℝ=>f (x+t•v)) (fderiv ℝ f x v) 0 := (h.differentiable (by simp) x).hasFDerivAt.hasLineDerivAt v
lemma dsq (x c:Space) (k) : HasDerivAt (fun t:ℝ=>‖x+t•EuclideanSpace.single k 1-c‖^2) (2*(x k-c k)) 0 := by
  refine ((((hasDerivAt_id' (0:ℝ)).smul_const (EuclideanSpace.single k (1:ℝ))).const_add x).sub_const c).norm_sq.congr_deriv ?_
  simp [EuclideanSpace.inner_single_right]
@[fun_prop] lemma orbs (a) : ContDiff ℝ (⊤:ℕ∞) (orb a) := by unfold orb ba ga;simp only [ns];/-> ⊢ ContDiff ℝ ↑⊤ fun x => ∑ x_1 ∈ range 30, cc a x_1 * rexp (-aa x_1 * ((x - Z (zz x_1)).ofLp 0 ^ 2 + (x - Z (zz x_1)).ofLp 1 ^ 2 + (x - Z (zz x_1)).ofLp 2 ^ 2)) -/ fun_prop
@[fun_prop] lemma pss (a) : ContDiff ℝ (⊤:ℕ∞) (ps a) := by unfold ps;simp only [Fin.prod_univ_six];/-> ⊢ ContDiff ℝ ↑⊤ fun x => ∑ x_1 ∈ range 72, sg x_1 * (orb (oo a x_1 ↑0) (x 0) * orb (oo a x_1 ↑1) (x 1) * orb (oo a x_1 ↑2) (x 2) * orb (oo a x_1 ↑3) (x 3) * orb (oo a x_1 ↑4) (x 4) * orb (oo a x_1 ↑5) (x 5)) -/ fun_prop
lemma dps (a i k x) : fderiv ℝ (ps a) x (ee i k)=dp a i k x := by
  refine (dline (pss a) x _).unique (HasDerivAt.fun_sum fun t _=>HasDerivAt.const_mul _ ?_)
  --> t : ℕ;  x✝ : t ∈ range 72
  --> ⊢ HasDerivAt (fun t_1 => ∏ l, orb (oo a t ↑l) ((x + t_1 • ee i k) l)) (dor k (oo a t ↑i) (x i) * ∏ l, if l = i then 1 else orb (oo a t ↑l) (x l)) 0
  rw [pite]
  --> ⊢ HasDerivAt … (dor k (oo a t ↑i) (x i) * ∏ l, orb (oo a t ↑(i.succAbove l)) (x (i.succAbove l))) 0
  simp only [Fin.prod_univ_succAbove _ i,ee,Pi.add_apply,Pi.smul_apply,Pi.single_eq_same,Pi.single_eq_of_ne (Fin.succAbove_ne _ _),smul_zero,add_zero]
  --> ⊢ HasDerivAt (fun t_1 => orb (oo a t ↑i) (x i + t_1 • EuclideanSpace.single k 1) * ∏ x_1, orb (oo a t ↑(i.succAbove x_1)) (x (i.succAbove x_1))) (dor k (oo a t ↑i) (x i) * ∏ x_1, orb (oo a t ↑(i.succAbove x_1)) (x (i.succAbove x_1))) 0
  refine HasDerivAt.mul_const (HasDerivAt.fun_sum fun m _=>HasDerivAt.const_mul _ ?_) _
  --> m : ℕ;  x✝ : m ∈ range 30
  --> ⊢ HasDerivAt (fun y => ba m (x i + y • EuclideanSpace.single k 1)) (db k m (x i)) 0
  refine ((dsq (x i) (Z (zz m)) k).const_mul (-aa m)).exp.congr_deriv ?_
  --> ⊢ rexp (-aa m * ‖x i + 0 • EuclideanSpace.single k 1 - Z (zz m)‖ ^ 2) * (-aa m * (2 * ((x i).ofLp k - (Z (zz m)).ofLp k))) = db k m (x i)
  simp [db,ba,ga];/-> ⊢ rexp (-(aa m * ‖x i - Z (zz m)‖ ^ 2)) * (aa m * …) = 2 * aa m * ((x i).ofLp k - (Z (zz m)).ofLp k) * rexp (-(aa m * ‖x i - Z (zz m)‖ ^ 2)) -/ ring
def dt (v x y z) := orb 0 x*(orb 1 y*orb v z-orb v y*orb 1 z)-orb 1 x*(orb 0 y*orb v z-orb v y*orb 0 z)+orb v x*(orb 0 y*orb 1 z-orb 1 y*orb 0 z)
lemma pse (a x) : ps a x=dt (2+2*a) (x 0) (x 1) (x 2)*dt (3+2*a) (x 3) (x 4) (x 5)+dt (3+2*a) (x 0) (x 1) (x 2)*dt (2+2*a) (x 3) (x 4) (x 5) := by
  simp only [ps,Fin.prod_univ_six,sum_range_succ]
  norm_num [oo,pm,sg,dt,show 3+2*a-1=2+2*a by omega,show 2+2*a+1=3+2*a by omega];ring
lemma oneg (o x) : orb o (-x)=(-1)^o*orb o x := by
  have this (p z) : ga p (Z z) (-x)=ga p (Z (-z)) x := by simp only [ga,ns];congr 2;simp [Z];/-> ⊢ (-x.ofLp 2 - z) ^ 2 = (x.ofLp 2 + z) ^ 2 -/ ring
  simp only [orb,ba,this,sum_range_succ,cc,zz,aa]
  rcases neg_one_pow_eq_or ℝ o with e|e <;> norm_num [e] <;> ring
def ch (x:X) := smoothTransition (2-∑ i,‖x i‖^2)
@[fun_prop] lemma chs : ContDiff ℝ (⊤:ℕ∞) ch := smoothTransition.contDiff.comp (by simp only [ns];fun_prop)
lemma chc : HasCompactSupport ch := by
  refine .intro (isCompact_closedBall 0 2) fun x hx=>smoothTransition.zero_of_nonpos ?_
  rw [mem_closedBall_zero_iff,pi_norm_le_iff_of_nonneg (by norm_num)] at hx
  push Not at hx
  obtain ⟨i,h⟩:=hx
  nlinarith [single_le_sum (fun i _=>sq_nonneg ‖x i‖) (mem_univ i)]
def cu (d:ℝ) (a) (x:X) := ch (d•x)*ps a x
@[fun_prop] lemma cus (d a) : ContDiff ℝ (⊤:ℕ∞) (cu d a) := by unfold cu;/-> ⊢ ContDiff ℝ ↑⊤ fun x => ch (d • x) * ps a x -/ fun_prop
def tr (d a b:ℝ) (x) := a*cu d 0 x+b*cu d 1 x
lemma allow (d a b) : states.Allowed (tr d a b) := by
  have P (x:X) (e:Equiv.Perm (Fin 6)) : ch (d•(x∘e))=ch (d•x) := by
    unfold ch;congr 2;/-> ⊢ ∑ i, ‖(d • x ∘ ⇑e) i‖ ^ 2 = ∑ i, ‖(d • x) i‖ ^ 2 -/ exact Equiv.sum_comp e fun i=>‖d•x i‖^2
  have C (g:Space→Space) (h:∀ r,‖g r‖^2=‖r‖^2) (x:X) : ch (d•(g∘x))=ch (d•x) := by simp [ch,norm_smul,mul_pow,h]
  have R (g:Space→Space) (h:∀ r,g r 0^2+g r 1^2=r 0^2+r 1^2) (k:∀ r,g r 2=r 2) (x:X) : tr d a b (g∘x)=tr d a b x := by
    have this (o r) : orb o (g r)=orb o r := by simp [orb,ba,ga,ns,Z,h,k]
    simp only [tr,cu,C g (by simp [ns,h,k]),ps,Function.comp_apply,this]
  refine ⟨?_,?_,?_,?_,?_⟩
  --> ⊢ (molecule 6 3 nuclei).Allowed (tr d a b)
  · intro i j n e x
    --> i j : Fin 6;  n : i ≠ j;  e : ↑i < 3 ↔ ↑j < 3;  x : Fin 6 → Space
    --> ⊢ tr d a b (x ∘ ⇑(Equiv.swap i j)) = -tr d a b x
    simp only [tr,cu,P,pse]
    fin_cases i <;> fin_cases j <;> simp at n e <;> simp [Equiv.swap_apply_def] <;> unfold dt <;> ring
  --> ⊢ PureSpin 3 (tr d a b)
  · intro j e x
    --> j : Fin 6;  e : 3 ≤ ↑j;  x : Fin 6 → Space
    --> ⊢ tr d a b x = ∑ i with ↑i < 3, tr d a b (x ∘ ⇑(Equiv.swap i j))
    simp only [tr,cu,P,pse,sum_filter,Fin.sum_univ_six]
    fin_cases j <;> simp at e <;> simp [Equiv.swap_apply_def] <;> unfold dt <;> ring
  --> ⊢ HasAxialMomentum 0 (tr d a b)
  · intro t x
    --> t : ℝ;  x : Fin 6 → Space
    --> ⊢ tr d a b (rotateAboutZ t ∘ x) + tr d a b (rotateAboutZ (-t) ∘ x) = 2 * cos (↑0 * t) * tr d a b x
    have this (t) := R (rotateAboutZ t) (fun r=>by simp [rotateAboutZ];linear_combination (r 0^2+r 1^2)*sin_sq_add_cos_sq t) (fun _=>rfl) x
    --> this : ∀ (t : ℝ), tr d a b (rotateAboutZ t ∘ x) = tr d a b x
    simp [this,two_mul]
  --> ⊢ HasSign (fun r => !₂[r.ofLp 0, -r.ofLp 1, r.ofLp 2]) 1 (tr d a b)
  · intro x;rw [one_mul];/-> x : Fin 6 → Space  ⊢ tr d a b ((fun r => !₂[r.ofLp 0, -r.ofLp 1, r.ofLp 2]) ∘ x) = tr d a b x -/ exact R _ (by simp) (by simp) x
  --> ⊢ HasSign (fun r => -r) (-1) (tr d a b)
  · intro x
    --> x : Fin 6 → Space  ⊢ tr d a b ((fun r => -r) ∘ x) = -1 * tr d a b x
    simp only [tr,cu,C (fun r=>-r) (by simp),pse,dt,Function.comp_apply,oneg];ring
def Lim (f:ℝ→X→ℝ) (v:ℝ) := ∃ F:ℝ→ℝ,(∀ d,HI (f d) (F d)) ∧ Continuous F ∧ F 0=v
lemma lim {f u:X→ℝ} (i:Integrable f) (c:Continuous u) (s:HasCompactSupport u) : Lim (fun d x=>u (d•x)*f x) (u 0*∫ x,f x) := by
  obtain ⟨C,b⟩:=s.exists_bound_of_continuous c
  --> C : ℝ;  b : ∀ (x : X), ‖u x‖ ≤ C
  have I (d:ℝ) : Integrable fun x=>u (d•x)*f x := i.bdd_mul (Continuous.aestronglyMeasurable (by fun_prop)) (.of_forall fun x=>b _)
  refine ⟨_,fun d=>⟨I d,rfl⟩,?_,by simp [integral_const_mul]⟩
  --> ⊢ Continuous fun d => ∫ (x : X), (fun d x => u (d • x) * f x) d x
  exact continuous_of_dominated (fun d=>(I d).1) (fun d=>.of_forall fun x=>by rw [norm_mul];exact mul_le_mul_of_nonneg_right (b _) (norm_nonneg _)) (i.norm.const_mul C) (.of_forall fun x=>by fun_prop)
lemma ch0 : ch 0=1 := smoothTransition.one_of_one_le (by simp)
lemma lim2 {f:X→ℝ} {v} (h:HI f v) : Lim (fun d x=>ch (d•x)*ch (d•x)*f x) v := by
  simpa [ch0,h.2] using lim h.1 (chs.continuous.mul chs.continuous) chc.mul_left
lemma limT (h:Facts) (a b i k) : Lim (fun d x=>fderiv ℝ (cu d a) x (ee i k)*fderiv ℝ (cu d b) x (ee i k)) (mT a b i k) := by
  let u (x) := fderiv ℝ ch x (ee i k)
  have c:Continuous u := (chs.continuous_fderiv (by simp)).clm_apply continuous_const
  have s:HasCompactSupport u := chc.fderiv_apply ℝ _
  have D (d:ℝ) (a x) : fderiv ℝ (cu d a) x (ee i k)=d*u (d•x)*ps a x+ch (d•x)*dp a i k x := by
    apply (dline (cus d a) x _).unique
    --> ⊢ HasDerivAt (fun t => cu d a (x + t • ee i k)) (d * u (d • x) * ps a x + ch (d • x) * dp a i k x) 0
    simpa [cu,dps,u,smul_smul,mul_comm d] using (dline chs (d•x) (d•ee i k)).fun_mul (dline (pss a) x (ee i k))
  have I (a b) : Integrable fun x=>ps a x*dp b i k x := by
    have m:Continuous (dp b i k) := by rw [←funext (dps b i k)];/-> ⊢ Continuous fun x => (fderiv ℝ (ps b) x) (ee i k) -/ exact ((pss b).continuous_fderiv (by simp)).clm_apply continuous_const
    refine ((jS h a a).add (jT h b b i k)).1.mono' ((pss a).continuous.mul m).aestronglyMeasurable (.of_forall fun x=>abs_le.2 ⟨?_,?_⟩) <;> nlinarith [sq_nonneg (ps a x+dp b i k x),sq_nonneg (ps a x-dp b i k x)]
  obtain ⟨A,a1,a2,a3⟩:=lim2 (jT h a b i k)
  --> A : ℝ → ℝ
  --> a1 : ∀ (d : ℝ), HI ((fun d x => ch (d • x) * ch (d • x) * (dp a i k x * dp b i k x)) d) (A d)
  --> a2 : Continuous A;  a3 : A 0 = mT a b ↑i ↑k
  obtain ⟨B,b1,b2,-⟩:=lim ((I a b).add (I b a)) (chs.continuous.mul c) s.mul_left
  --> B : ℝ → ℝ
  --> b1 : ∀ (d : ℝ), HI ((fun d x => (ch * u) (d • x) * ((fun x => ps a x * dp b i k x) + fun x => ps b x * dp a i k x) x) d) (B d)
  --> b2 : Continuous B
  obtain ⟨C,c1,c2,-⟩:=lim (jS h a b).1 (c.mul c) s.mul_left
  --> C : ℝ → ℝ;  c1 : ∀ (d : ℝ), HI ((fun d x => (u * u) (d • x) * (ps a x * ps b x)) d) (C d)
  --> c2 : Continuous C
  refine ⟨fun d=>A d+d*B d+d^2*C d,fun d=>(((a1 d).add ((b1 d).mul d)).add ((c1 d).mul (d^2))).to (fun x=>?_) rfl,by fun_prop,by simpa⟩
  --> d : ℝ;  x : X
  --> ⊢ … d x = (fun d x => ch (d • x) * ch (d • x) * (dp a i k x * dp b i k x)) d x + d * (fun d x => (ch * u) (d • x) * ((fun x => ps a x * dp b i k x) + fun x => ps b x * dp a i k x) x) d x + d ^ 2 * (fun d x => (u * u) (d • x) * (ps a x * ps b x)) d x
  simp only [D,Pi.mul_apply,Pi.add_apply];/-> ⊢ (d * u (d • x) * ps a x + ch (d • x) * dp a i k x) * (d * u (d • x) * ps b x + ch (d • x) * dp b i k x) = … + d * (ch (d • x) * u (d • x) * (ps a x * dp b i k x + ps b x * dp a i k x)) + d ^ 2 * (u (d • x) * u (d • x) * (ps a x * ps b x)) -/ ring
def qf (S:ℕ→ℕ→ℝ) (a b:ℝ) := a^2*S 0 0+a*b*(S 0 1+S 1 0)+b^2*S 1 1
def PD (S:ℕ→ℕ→ℝ) := 0<S 0 0 ∧ (S 0 1+S 1 0)^2<4*S 0 0*S 1 1
lemma pde {S:ℕ→ℕ→ℝ→ℝ} (c:∀ a b,Continuous (S a b)) (h:PD (S · · 0)) : ∀ᶠ d in nhds 0,PD (S · · d) :=
  (continuousAt_const.eventually_lt (c 0 0).continuousAt h.1).and ((((c 0 1).add (c 1 0)).pow 2).continuousAt.eventually_lt (((c 0 0).const_mul 4).mul (c 1 1)).continuousAt h.2)
lemma hq {f:ℕ→ℕ→X→ℝ} {S:ℕ→ℕ→ℝ} (h:∀ a b,HI (f a b) (S a b)) (a b) : HI (fun x=>qf (f · · x) a b) (qf S a b) := (((h 0 0).mul _).add (((h 0 1).add (h 1 0)).mul _)).add ((h 1 1).mul _)
lemma chol {S} (h:PD S) : ∃ p q r:ℝ,0<p ∧ 0<q ∧ ∀ a b,qf S a b=p*(a+r*b)^2+q*b^2 := by
  have p:=h.1
  --> p : 0 < S 0 0
  exact ⟨S 0 0,_/(4*S 0 0),(S 0 1+S 1 0)/(2*S 0 0),p,div_pos (sub_pos.2 h.2) (by positivity),fun a b=>by unfold qf;field_simp;/-> a b : ℝ  ⊢ S 0 0 * (a * (a * S 0 0 + b * (S 0 1 + S 1 0)) + b ^ 2 * S 1 1) * 2 ^ 2 * 4 = (a * S 0 0 * 2 + b * (S 0 1 + S 1 0)) ^ 2 * 4 + b ^ 2 * 2 ^ 2 * (S 0 0 * S 1 1 * 4 - (S 0 1 + S 1 0) ^ 2) -/ ring⟩
lemma upper (h:Facts) : ∃ ψ:Fin 2→X→ℝ,∀ c:Fin 2→ℝ,∑ a,c a^2=1 → states.IsState (∑ a,c a•ψ a) ∧ states.energy (∑ a,c a•ψ a) ≤  -27.6762 := by
  choose S s1 s2 s3 using fun a b=>lim2 (jS h a b)
  --> S : ℕ → ℕ → ℝ → ℝ
  --> s1 : ∀ (a b : ℕ) (d : ℝ), HI ((fun d x => ch (d • x) * ch (d • x) * (ps a x * ps b x)) d) (S a b d)
  --> s2 : ∀ (a b : ℕ), Continuous (S a b);  s3 : ∀ (a b : ℕ), S a b 0 = mS a b
  choose V v1 v2 v3 using fun a b=>lim2 (jP h a b)
  --> V : ℕ → ℕ → ℝ → ℝ
  --> v1 : ∀ (a b : ℕ) (d : ℝ), HI ((fun d x => ch (d • x) * ch (d • x) * (ps a x * ps b x * states.potential x)) d) (V a b d)
  --> v2 : ∀ (a b : ℕ), Continuous (V a b);  v3 : ∀ (a b : ℕ), V a b 0 = mP a b
  choose T t1 t2 t3 using limT h
  --> T : ℕ → ℕ → Fin 6 → Fin 3 → ℝ → ℝ
  --> t1 : ∀ (a b : ℕ) (i : Fin 6) (k : Fin 3) (d : ℝ), HI ((fun d x => (fderiv ℝ (cu d a) x) (ee i k) * (fderiv ℝ (cu d b) x) (ee i k)) d) (T a b i k d)
  --> t2 : ∀ (a b : ℕ) (i : Fin 6) (k : Fin 3), Continuous (T a b i k)
  --> t3 : ∀ (a b : ℕ) (i : Fin 6) (k : Fin 3), T a b i k 0 = mT a b ↑i ↑k
  let H (a b d) := ∑ i,∑ k,2⁻¹*T a b i k d+V a b d
  have A:=pde s2 (by simp only [s3];/-> ⊢ PD fun x1 x2 => mS x1 x2 -/ exact h.2.1)
  --> A : ∀ᶠ (d : ℝ) in nhds 0, PD fun x1 x2 => S x1 x2 d
  have B:=pde (S:=fun a b d=>-27.6762*S a b d-H a b d) (fun a b=>by unfold H;fun_prop) (by
    --> ⊢ PD fun x1 x2 => -27.6762 * S x1 x2 0 - H x1 x2 0
    have : PD (fun a b=>mQ a b):=h.2.2.1
    simpa only [H,s3,v3,t3,mQ,sum_range,div_eq_inv_mul] using this)
  --> B : ∀ᶠ (d : ℝ) in nhds 0, PD fun x1 x2 => -27.6762 * S x1 x2 d - H x1 x2 d
  obtain ⟨d,d0,A,B⟩:=(A.and B).exists_gt
  --> d : ℝ;  d0 : 0 < d;  A : PD fun x1 x2 => S x1 x2 d
  --> B : PD fun x1 x2 => -27.6762 * S x1 x2 d - H x1 x2 d
  have K (a b) (e:qf (S · · d) a b=1) : states.IsState (tr d a b) ∧ states.energy (tr d a b) ≤  -27.6762 := by
    have sm:ContDiff ℝ (⊤:ℕ∞) (tr d a b) := by unfold tr;/-> ⊢ ContDiff ℝ ↑⊤ fun x => a * cu d 0 x + b * cu d 1 x -/ fun_prop
    have cs (a) : HasCompactSupport (cu d a) := (chc.comp_smul d0.ne').mul_right
    refine ⟨⟨sm,((cs 0).mul_left (f:=fun _=>a)).add ((cs 1).mul_left (f:=fun _=>b)),allow d a b,((hq (s1 · · d) a b).to (fun x=>by simp only [tr,cu,qf];ring) e.symm).2⟩,?_⟩
    --> ⊢ states.energy (tr d a b) ≤ -27.6762
    have D (x v) := (dline sm x v).unique (((dline (cus d 0) x v).const_mul a).add ((dline (cus d 1) x v).const_mul b))
    --> D : ∀ (x v : X), (fderiv ℝ (tr d a b) x) v = a * (fderiv ℝ (cu d 0) x) v + b * (fderiv ℝ (cu d 1) x) v
    have E:states.energy (tr d a b)=qf (H · · d) a b := ((hq (fun a b=>(HI.sum univ fun i _=>HI.sum univ fun k _=>(t1 a b i k d).mul 2⁻¹).add (v1 a b d)) a b).to (fun x=>by
      --> x : X
      --> ⊢ kinetic states.mass (tr d a b) x + states.potential x * tr d a b x ^ 2 = qf (fun x1 x2 => ∑ i, ∑ i_1, 2⁻¹ * (fun d x => (fderiv ℝ (cu d x1) x) (ee i i_1) * (fderiv ℝ (cu d x2) x) (ee i i_1)) d x + (fun d x => ch (d • x) * ch (d • x) * (ps x1 x * ps x2 x * states.potential x)) d x) a b
      simp only [kinetic,D,show ∀ i,states.mass i=1 from fun _=>rfl,qf,ee,Fin.sum_univ_six,Fin.sum_univ_three,tr,cu];ring) rfl).2
    obtain ⟨p,q,r,p0,q0,k⟩:=chol B
    --> p q r : ℝ;  p0 : 0 < p;  q0 : 0 < q
    --> k : ∀ (a b : ℝ), qf (fun x1 x2 => -27.6762 * S x1 x2 d - H x1 x2 d) a b = p * (a + r * b) ^ 2 + q * b ^ 2
    have := le_of_le_of_eq (show 0 ≤ p*(a+r*b)^2+q*b^2 by positivity) (k a b).symm
    --> this : 0 ≤ qf (fun x1 x2 => -27.6762 * S x1 x2 d - H x1 x2 d) a b
    simp only [qf] at this e E;/-> e : a ^ 2 * S 0 0 d + a * b * (S 0 1 d + S 1 0 d) + b ^ 2 * S 1 1 d = 1;  E : states.energy (tr d a b) = a ^ 2 * H 0 0 d + a * b * (H 0 1 d + H 1 0 d) + b ^ 2 * H 1 1 d;  this : 0 ≤ a ^ 2 * (-27.6762 * S 0 0 d - H 0 0 d) + a * b * (-27.6762 * S 0 1 d - H 0 1 d + (-27.6762 * S 1 0 d - H 1 0 d)) + b ^ 2 * (-27.6762 * S 1 1 d - H 1 1 d) -/ linarith
  obtain ⟨p,q,r,p0,q0,k⟩:=chol A
  --> p q r : ℝ;  p0 : 0 < p;  q0 : 0 < q
  --> k : ∀ (a b : ℝ), qf (fun x1 x2 => S x1 x2 d) a b = p * (a + r * b) ^ 2 + q * b ^ 2
  refine ⟨![tr d (1/√p) 0,tr d (-r/√q) (1/√q)],fun c hc=>?_⟩
  --> c : Fin 2 → ℝ;  hc : ∑ a, c a ^ 2 = 1
  --> ⊢ states.IsState (∑ a, c a • ![tr d (1 / √p) 0, tr d (-r / √q) (1 / √q)] a) ∧ states.energy (∑ a, c a • ![tr d (1 / √p) 0, tr d (-r / √q) (1 / √q)] a) ≤ -27.6762
  have e : ∑ a,c a•![tr d (1/√p) 0,tr d (-r/√q) (1/√q)] a=tr d (c 0/√p-r*(c 1/√q)) (c 1/√q) := by ext x;simp [tr];/-> x : X  ⊢ c 0 * ((√p)⁻¹ * cu d 0 x) + c 1 * (-r / √q * cu d 0 x + (√q)⁻¹ * cu d 1 x) = (c 0 / √p - r * (c 1 / √q)) * cu d 0 x + c 1 / √q * cu d 1 x -/ ring
  rw [e];apply K
  --> ⊢ qf (fun x1 x2 => S x1 x2 d) (c 0 / √p - r * (c 1 / √q)) (c 1 / √q) = 1
  rw [k,sub_add_cancel,div_pow,div_pow,sq_sqrt p0.le,sq_sqrt q0.le,←hc,Fin.sum_univ_two];/-> ⊢ p * (c 0 ^ 2 / p) + q * (c 1 ^ 2 / q) = c 0 ^ 2 + c 1 ^ 2 -/ field_simp
lemma cell {L w:ℝ} (l:0<L) (a:0 ≤ w) (b:w ≤ L) : ∃ m:ℕ,m<250 ∧ ∃ x:ℝ,0 ≤ x ∧ x ≤ 1 ∧ ∀ n,∀ i∈range n,w^i=∑ k∈range n,((L/250)^i*(m:ℝ)^(i-k)*(i.choose k:ℝ))*x^k := by
  obtain ⟨y,rfl⟩ : ∃ y,w=L/250*y := ⟨w*250/L,by field_simp⟩
  --> ⊢ ∃ m < 250, ∃ x, 0 ≤ x ∧ x ≤ 1 ∧ ∀ (n i : ℕ), i ∈ range n → (L / 250 * y) ^ i = …
  have y0:0 ≤ y := by nlinarith
  obtain ⟨m,M,p,q⟩ : ∃ m:ℕ,m<250 ∧ m ≤ y ∧ y ≤ m+1 := by
    by_cases h:y<250
    --> h : y < 250
    · exact ⟨⌊y⌋₊,(Nat.floor_lt y0).2 h,Nat.floor_le y0,(Nat.lt_floor_add_one y).le⟩
    --> h : ¬y < 250
    · refine ⟨249,by omega,?_,?_⟩ <;> push_cast <;> nlinarith
  refine ⟨m,M,y-m,by linarith,by linarith,fun n i h=>?_⟩
  --> n i : ℕ;  h : i ∈ range n
  --> ⊢ (L / 250 * y) ^ i = ∑ k ∈ range n, (L / 250) ^ i * ↑m ^ (i - k) * ↑(i.choose k) * (y - ↑m) ^ k
  rw [←sum_subset (range_mono (show i+1 ≤ n from mem_range.1 h)) (fun k _ e=>by simp [Nat.choose_eq_zero_of_lt (show i<k by simpa using e)]),mul_pow,show y^i=(y-m+m)^i by simp,add_pow,mul_sum]
  --> ⊢ ∑ i_1 ∈ range (i + 1), (L / 250) ^ i * ((y - ↑m) ^ i_1 * ↑m ^ (i - i_1) * ↑(i.choose i_1)) = ∑ x ∈ range (i + 1), (L / 250) ^ i * ↑m ^ (i - x) * ↑(i.choose x) * (y - ↑m) ^ x
  congr! 1;/-> a✝ : x✝ ∈ range (i + 1)  ⊢ (L / 250) ^ i * ((y - ↑m) ^ x✝ * ↑m ^ (i - x✝) * ↑(i.choose x✝)) = (L / 250) ^ i * ↑m ^ (i - x✝) * ↑(i.choose x✝) * (y - ↑m) ^ x✝ -/ ring
lemma tay (c s t:ℕ→ℕ→ℝ) (I J:Finset ℕ) {w v x y:ℝ} (x0:0 ≤ x) (x1:x ≤ 1) (y0:0 ≤ y) (y1:y ≤ 1) (a:∀ i∈I,w^i=∑ k∈I,s i k*x^k) (b:∀ i∈J,v^i=∑ k∈J,t i k*y^k) : ∑ k∈I,∑ l∈J,clip (k+l) (∑ i∈I,s i k*∑ j∈J,c i j*t j l) ≤ ∑ i∈I,∑ j∈J,c i j*w^i*v^j := by
  trans ∑ k∈I,∑ l∈J,(∑ i∈I,s i k*∑ j∈J,c i j*t j l)*(x^k*y^l)
  --> ⊢ … ≤ ∑ k ∈ I, ∑ l ∈ J, (∑ i ∈ I, s i k * ∑ j ∈ J, c i j * t j l) * (x ^ k * y ^ l)
  · refine sum_le_sum fun k _=>sum_le_sum fun l _=>?_
    --> k : ℕ;  x✝¹ : k ∈ I;  l : ℕ;  x✝ : l ∈ J
    --> ⊢ clip (k + l) (∑ i ∈ I, s i k * ∑ j ∈ J, c i j * t j l) ≤ (∑ i ∈ I, s i k * ∑ j ∈ J, c i j * t j l) * (x ^ k * y ^ l)
    generalize (∑ i∈I,s i k*∑ j∈J,c i j*t j l)=z
    --> z : ℝ  ⊢ clip (k + l) z ≤ z * (x ^ k * y ^ l)
    unfold clip;split_ifs with e
    --> e : k + l = 0  ⊢ z ≤ z * (x ^ k * y ^ l)
    · simp [show k=0 by omega,show l=0 by omega]
    --> e : ¬k + l = 0  ⊢ min z 0 ≤ z * (x ^ k * y ^ l)
    have p:0 ≤ x^k*y^l := by positivity
    have q:x^k*y^l ≤ 1 := mul_le_one₀ (pow_le_one₀ x0 x1) (by positivity) (pow_le_one₀ y0 y1)
    nlinarith [min_le_left z 0,min_le_right z 0]
  --> ⊢ ∑ k ∈ I, ∑ l ∈ J, … * (x ^ k * y ^ l) ≤ …
  apply le_of_eq
  --> ⊢ ∑ k ∈ I, ∑ l ∈ J, (∑ i ∈ I, s i k * ∑ j ∈ J, c i j * t j l) * (x ^ k * y ^ l) = ∑ i ∈ I, ∑ j ∈ J, c i j * w ^ i * v ^ j
  rw [←sum_product']
  --> ⊢ ∑ x_1 ∈ I ×ˢ J, (∑ i ∈ I, s i x_1.1 * ∑ j ∈ J, c i j * t j x_1.2) * (x ^ x_1.1 * y ^ x_1.2) = …
  simp only [mul_sum,sum_mul]
  --> ⊢ ∑ x_1 ∈ I ×ˢ J, ∑ x_2 ∈ I, ∑ i ∈ J, s x_2 x_1.1 * (c x_2 i * t i x_1.2) * (x ^ x_1.1 * y ^ x_1.2) = …
  rw [sum_comm];refine sum_congr rfl fun i hi=>?_
  --> i : ℕ;  hi : i ∈ I
  --> ⊢ ∑ x_1 ∈ I ×ˢ J, ∑ i_1 ∈ J, s i x_1.1 * (c i i_1 * t i_1 x_1.2) * (x ^ x_1.1 * y ^ x_1.2) = ∑ j ∈ J, c i j * w ^ i * v ^ j
  rw [sum_comm];refine sum_congr rfl fun j hj=>?_
  --> j : ℕ;  hj : j ∈ J
  --> ⊢ ∑ x_1 ∈ I ×ˢ J, s i x_1.1 * (c i j * t j x_1.2) * (x ^ x_1.1 * y ^ x_1.2) = c i j * w ^ i * v ^ j
  rw [a i hi,b j hj,mul_assoc,sum_mul_sum,sum_product];simp only [mul_sum];congr! 2;/-> a✝¹ : x✝¹ ∈ I;  a✝ : x✝ ∈ J  ⊢ s i x✝¹ * (c i j * t j x✝) * (x ^ x✝¹ * y ^ x✝) = c i j * (s i x✝¹ * x ^ x✝¹ * (t j x✝ * y ^ x✝)) -/ ring
lemma FFb (h:Facts) {r s:ℝ} (a:14/5 ≤ r+s) (b:r-s ≤ 14/5) (c:s-r ≤ 14/5) : 2*r*s/(r+s)^2*La*min (min r s) Ra ≤ FF (r+s)⁻¹ (r-s) := by
  wlog e:s ≤ r generalizing r s
  --> this : ∀ {r s : ℝ}, 14 / 5 ≤ r + s → r - s ≤ 14 / 5 → s - r ≤ 14 / 5 → s ≤ r → 2 * r * s / (r + s) ^ 2 * ↑La * min (min r s) ↑Ra ≤ FF (r + s)⁻¹ (r - s)
  --> e : ¬s ≤ r
  · have := this (r:=s) (s:=r) (by linarith) c b (by linarith)
    --> this : 2 * s * r / (s + r) ^ 2 * ↑La * min (min s r) ↑Ra ≤ FF (s + r)⁻¹ (s - r)
    rwa [←FFe,neg_sub,add_comm s,min_comm s,mul_right_comm 2] at this
  --> e : s ≤ r
  have u:0<r+s := by linarith
  have s0:0 ≤ s := by linarith
  have r0:0 ≤ r := by linarith
  have p:0 ≤ 2*r*s/(r+s)^2*La := by unfold La;/-> ⊢ 0 ≤ 2 * r * s / (r + s) ^ 2 * ↑(13 / 5) -/ positivity
  obtain ⟨m,M,x,x0,x1,A⟩:=cell (L:=5/14) (w:=(r+s)⁻¹) (by norm_num) (by positivity) (by rw [inv_le_iff_one_le_mul₀ u];/-> ⊢ 1 ≤ 5 / 14 * (r + s) -/ linarith)
  --> m : ℕ;  M : m < 250;  x : ℝ;  x0 : 0 ≤ x;  x1 : x ≤ 1
  --> A : ∀ (n i : ℕ), i ∈ range n → (r + s)⁻¹ ^ i = ∑ k ∈ range n, (5 / 14 / 250) ^ i * ↑m ^ (i - k) * ↑(i.choose k) * x ^ k
  obtain ⟨n,N,y,y0,y1,B⟩:=cell (by norm_num) (sub_nonneg.2 e) b
  --> n : ℕ;  N : n < 250;  y : ℝ;  y0 : 0 ≤ y;  y1 : y ≤ 1
  --> B : ∀ (n_1 i : ℕ), i ∈ range n_1 → (r - s) ^ i = ∑ k ∈ range n_1, (14 / 5 / 250) ^ i * ↑n ^ (i - k) * ↑(i.choose k) * y ^ k
  have T (c) := tay c (tw m) (tv n) _ _ x0 x1 y0 y1 (A 14) (B 21)
  --> T : ∀ (c : ℕ → ℕ → ℝ), ∑ k ∈ range 14, ∑ l ∈ range 21, clip (k + l) (∑ i ∈ range 14, tw m i k * ∑ j ∈ range 21, c i j * tv n j l) ≤ ∑ i ∈ range 14, ∑ j ∈ range 21, c i j * (r + s)⁻¹ ^ i * (r - s) ^ j
  rcases lt_max_iff.1 (h.2.2.2.1 m M n N) with k|k
  --> k : 0 < b0 m n
  · have k:=k.le.trans (T c0)
    --> k : 0 ≤ ∑ i ∈ range 14, ∑ j ∈ range 21, c0 i j * (r + s)⁻¹ ^ i * (r - s) ^ j
    rw [ex0,sub_nonneg] at k
    --> k : (1 - (r - s) ^ 2 * (r + s)⁻¹ ^ 2) / 2 * ↑La * ↑Ra ≤ FF (r + s)⁻¹ (r - s)
    refine (mul_le_mul_of_nonneg_left (min_le_right _ _) p).trans (le_of_eq_of_le ?_ k)
    --> ⊢ 2 * r * s / (r + s) ^ 2 * ↑La * ↑Ra = (1 - (r - s) ^ 2 * (r + s)⁻¹ ^ 2) / 2 * ↑La * ↑Ra
    field_simp;/-> ⊢ 2 ^ 2 * r * s * ↑La * ↑Ra = ↑La * ↑Ra * ((r + s) ^ 2 - (r - s) ^ 2) -/ ring
  --> k : 0 < b1 m n
  · have k:=k.le.trans (T c1)
    --> k : 0 ≤ ∑ i ∈ range 14, ∑ j ∈ range 21, c1 i j * (r + s)⁻¹ ^ i * (r - s) ^ j
    rw [ex1,sub_nonneg,le_inv_mul_iff₀ u] at k
    --> k : (r + s) * ((1 - (r - s) ^ 2 * (r + s)⁻¹ ^ 2) / 4 * ↑La * (1 - (r - s) * (r + s)⁻¹)) ≤ FF (r + s)⁻¹ (r - s)
    refine (mul_le_mul_of_nonneg_left ((min_le_left _ _).trans (min_le_right _ _)) p).trans (le_of_eq_of_le ?_ k)
    --> ⊢ 2 * r * s / (r + s) ^ 2 * ↑La * s = (r + s) * ((1 - (r - s) ^ 2 * (r + s)⁻¹ ^ 2) / 4 * ↑La * (1 - (r - s) * (r + s)⁻¹))
    field_simp;/-> ⊢ 2 * r * s ^ 2 * ↑La * 4 = ↑La * ((r + s) ^ 2 - (r - s) ^ 2) * (r + s - (r - s)) -/ ring
def nu (b:Bool) := Z (if b then -1.4 else 1.4)
def rr (b) (x:Space) := ‖x-nu b‖
def rho (x) := min (min (rr true x) (rr false x)) Ra
def ty (s:Fin 6→Bool) (i j:Fin 6):ℕ := if s i=s j then #{k|s k=s i} else 0
lemma comb : ∀ s:Fin 6→Bool,(∀ i j,let n:=ty s i j; qt n^2 ≤ qs n ∧ qb n ≤ qs n*Ra ∧ qb n ≤ 2*qt n-qt n^2*(if s i=s j then 0 else 14/5)) ∧ Co ≤ ∑ i,∑ j∈Iio i,qb (ty s i j) ∧ ∀ i,(∑ j∈Iio i,qs (ty s i j))+∑ j∈Ioi i,qs (ty s j i) ≤ La := by decide +kernel
lemma rep (x:X) (h:∀ i j,j < i→x i≠x j) : Co-∑ i,La*rho (x i) ≤ ∑ i,∑ j,if j < i then ‖x i-x j‖⁻¹ else 0 := by
  have this (i) : ∃ b,rho (x i)=min (rr b (x i)) Ra := by
    unfold rho;/-> ⊢ ∃ b, min (min (rr true (x i)) (rr false (x i))) ↑Ra = min (rr b (x i)) ↑Ra -/ rcases min_choice (rr true (x i)) (rr false (x i)) with e|e <;> rw [e] <;> exact ⟨_,rfl⟩
  choose s hs using this
  --> s : Fin 6 → Bool;  hs : ∀ (i : Fin 6), rho (x i) = min (rr (s i) (x i)) ↑Ra
  have r0 (i) : 0 ≤ rho (x i) := by unfold rho rr Ra;/-> ⊢ 0 ≤ min (min ‖x i - nu true‖ ‖x i - nu false‖) ↑(31 / 10) -/ positivity
  obtain ⟨A,B,C⟩:=comb s
  --> A : ∀ (i j : Fin 6), have n := ty s i j; qt n ^ 2 ≤ qs n ∧ qb n ≤ qs n * Ra ∧ qb n ≤ 2 * qt n - qt n ^ 2 * if s i = s j then 0 else 14 / 5
  --> B : Co ≤ ∑ i, ∑ j < i, qb (ty s i j)
  --> C : ∀ (i : Fin 6), ∑ j < i, qs (ty s i j) + ∑ j > i, qs (ty s j i) ≤ La
  have P (i j) (e:j∈Iio i) : (qb (ty s i j):ℝ)-(qs (ty s i j)*rho (x i)+qs (ty s i j)*rho (x j)) ≤ ‖x i-x j‖⁻¹ := by
    obtain ⟨a,b,c⟩:=A i j
    --> a : qt (ty s i j) ^ 2 ≤ qs (ty s i j);  b : qb (ty s i j) ≤ qs (ty s i j) * Ra
    --> c : qb (ty s i j) ≤ 2 * qt (ty s i j) - qt (ty s i j) ^ 2 * if s i = s j then 0 else 14 / 5
    generalize ty s i j=n at a b c ⊢
    --> n : ℕ;  a : qt n ^ 2 ≤ qs n;  b : qb n ≤ qs n * Ra
    --> c : qb n ≤ 2 * qt n - qt n ^ 2 * if s i = s j then 0 else 14 / 5
    --> ⊢ ↑(qb n) - (↑(qs n) * rho (x i) + ↑(qs n) * rho (x j)) ≤ ‖x i - x j‖⁻¹
    have D:‖nu (s i)-nu (s j)‖=((if s i=s j then 0 else 14/5:ℚ):ℝ) := by
      cases s i <;> cases s j <;> simp [nu,ZZ,norm_sub_rev (Z 1.4)]
    generalize (if s i=s j then 0 else 14/5:ℚ)=z at c D
    --> z : ℚ;  c : qb n ≤ 2 * qt n - qt n ^ 2 * z;  D : ‖nu (s i) - nu (s j)‖ = ↑z
    rify at a b c
    --> a : ↑(qt n) ^ 2 ≤ ↑(qs n);  b : ↑(qb n) ≤ ↑(qs n) * ↑Ra;  c : ↑(qb n) ≤ 2 * ↑(qt n) - ↑(qt n) ^ 2 * ↑z
    have t:=dist_triangle4 (x i) (nu (s i)) (nu (s j)) (x j)
    --> t : dist (x i) (x j) ≤ dist (x i) (nu (s i)) + dist (nu (s i)) (nu (s j)) + dist (nu (s j)) (x j)
    rw [dist_comm (nu _) (x j)] at t
    --> t : dist (x i) (x j) ≤ dist (x i) (nu (s i)) + dist (nu (s i)) (nu (s j)) + dist (x j) (nu (s j))
    simp only [dist_eq_norm,D] at t
    --> t : ‖x i - x j‖ ≤ ‖x i - nu (s i)‖ + ↑z + ‖x j - nu (s j)‖
    have p:=norm_pos_iff.2 (sub_ne_zero.2 (h i j (mem_Iio.1 e)))
    --> p : 0 < ‖x i - x j‖
    generalize ‖x i-x j‖=d at *
    --> d : ℝ;  t : d ≤ ‖x i - nu (s i)‖ + ↑z + ‖x j - nu (s j)‖;  p : 0 < d
    --> ⊢ ↑(qb n) - (↑(qs n) * rho (x i) + ↑(qs n) * rho (x j)) ≤ d⁻¹
    have q:=(sq_nonneg _).trans a
    --> q : 0 ≤ ↑(qs n)
    by_cases k:Ra ≤ rho (x i)+rho (x j)
    --> k : ↑Ra ≤ rho (x i) + rho (x j)
    · nlinarith [inv_pos.2 p]
    --> k : ¬↑Ra ≤ rho (x i) + rho (x j)
    have t:d ≤ rho (x i)+rho (x j)+z := by
      have a:=hs i;have b:=hs j;have c:=r0 i;have e:=r0 j
      --> a : rho (x i) = min (rr (s i) (x i)) ↑Ra;  b : rho (x j) = min (rr (s j) (x j)) ↑Ra
      --> c : 0 ≤ rho (x i);  e : 0 ≤ rho (x j)
      unfold rr at a b
      --> a : rho (x i) = min ‖x i - nu (s i)‖ ↑Ra;  b : rho (x j) = min ‖x j - nu (s j)‖ ↑Ra
      rw [min_def] at a b;/-> a : rho (x i) = if ‖x i - nu (s i)‖ ≤ ↑Ra then ‖x i - nu (s i)‖ else ↑Ra;  b : rho (x j) = if ‖x j - nu (s j)‖ ≤ ↑Ra then ‖x j - nu (s j)‖ else ↑Ra -/ split_ifs at a b <;> linarith
    have :2*qt n-qt n^2*d ≤ d⁻¹ := by rw [←one_div,le_div_iff₀ p];/-> ⊢ (2 * ↑(qt n) - ↑(qt n) ^ 2 * d) * d ≤ 1 -/ nlinarith [sq_nonneg (qt n*d-1)]
    nlinarith [mul_le_mul_of_nonneg_left t (sq_nonneg (qt n:ℝ)),mul_le_mul_of_nonneg_right a (add_nonneg (r0 i) (r0 j))]
  simp only [←sum_filter,filter_gt_eq_Iio]
  --> ⊢ ↑Co - ∑ i, ↑La * rho (x i) ≤ ∑ x_1, ∑ x_2 < x_1, ‖x x_1 - x x_2‖⁻¹
  refine le_trans ?_ (sum_le_sum fun i _=>sum_le_sum (P i))
  --> ⊢ ↑Co - ∑ i, ↑La * rho (x i) ≤ ∑ i, ∑ i_1 < i, (↑(qb (ty s i i_1)) - (↑(qs (ty s i i_1)) * rho (x i) + ↑(qs (ty s i i_1)) * rho (x i_1)))
  simp only [sum_sub_distrib,sum_add_distrib]
  --> ⊢ ↑Co - ∑ i, ↑La * rho (x i) ≤ ∑ x, ∑ x_1 < x, ↑(qb (ty s x x_1)) - (∑ x_1, ∑ x_2 < x_1, ↑(qs (ty s x_1 x_2)) * rho (x x_1) + ∑ x_1, ∑ x_2 < x_1, ↑(qs (ty s x_1 x_2)) * rho (x x_2))
  refine sub_le_sub (by exact_mod_cast B) ?_
  --> ⊢ … + … ≤ ∑ i, ↑La * rho (x i)
  rw [sum_comm' (f:=fun i j=>(qs (ty s i j):ℝ)*rho (x j)) (t':=univ) (s':=fun j=>Ioi j) (by simp),←sum_add_distrib]
  --> ⊢ ∑ x_1, (… + ∑ x_2 > x_1, ↑(qs (ty s x_2 x_1)) * rho (x x_1)) ≤ ∑ i, ↑La * rho (x i)
  refine sum_le_sum fun i _=>?_
  --> i : Fin 6;  x✝ : i ∈ univ
  --> ⊢ ∑ x_1 < i, ↑(qs (ty s i x_1)) * rho (x i) + ∑ x_1 > i, ↑(qs (ty s x_1 i)) * rho (x i) ≤ ↑La * rho (x i)
  rw [←sum_mul,←sum_mul,←add_mul]
  --> ⊢ (∑ i_1 < i, ↑(qs (ty s i i_1)) + ∑ i_1 > i, ↑(qs (ty s i_1 i))) * rho (x i) ≤ ↑La * rho (x i)
  exact mul_le_mul_of_nonneg_right (by exact_mod_cast C i) (r0 i)
def nn (b k) (x:Space) := (x k-nu b k)/rr b x
def ww (x) := (rr true x+rr false x)⁻¹
def ev (p:Po) (x) := p.e (ww x) (rr true x-rr false x)
def fl (k x) := ev PA x*(nn true k x+nn false k x)+ev PB x*(nn true k x-nn false k x)
def de (p:Po) (k x) := ev p.y x*(nn true k x-nn false k x)-ev p.x x*(ww x*ww x)*(nn true k x+nn false k x)
def dn (b k x) := (1-nn b k x*nn b k x)*(rr b x)⁻¹
def dl (k x) := de PA k x*(nn true k x+nn false k x)+de PB k x*(nn true k x-nn false k x)+(ev PA x+ev PB x)*dn true k x+(ev PA x-ev PB x)*dn false k x
lemma tri (x) : 14/5 ≤ rr true x+rr false x ∧ rr true x-rr false x ≤ 14/5 ∧ rr false x-rr true x ≤ 14/5 := by
  have :dist (nu true) (nu false)=14/5:=by rw [dist_eq_norm];/-> ⊢ ‖nu true - nu false‖ = 14 / 5 -/ exact ZZ
  simp only [rr,←dist_eq_norm]
  --> ⊢ 14 / 5 ≤ dist x (nu true) + dist x (nu false) ∧ dist x (nu true) - dist x (nu false) ≤ 14 / 5 ∧ dist x (nu false) - dist x (nu true) ≤ 14 / 5
  refine ⟨?_,?_,?_⟩ <;> linarith [dist_triangle_left (nu true) (nu false) x,dist_triangle x (nu true) (nu false),dist_triangle_right x (nu true) (nu false)]
lemma one (h:Facts) (x) (p:∀ b,0<rr b x) : E0+La*rho x+4*((rr true x)⁻¹+(rr false x)⁻¹) ≤ ∑ k,(dl k x-fl k x*fl k x)/2 := by
  have r:=p true;have s:=p false
  --> r : 0 < rr true x;  s : 0 < rr false x
  have N (b) : ∑ k,nn b k x^2=1 := by
    have:=p b
    --> this : 0 < rr b x
    simp only [nn,Fin.sum_univ_three];field_simp;/-> ⊢ (x.ofLp 0 - (nu b).ofLp 0) ^ 2 + (x.ofLp 1 - (nu b).ofLp 1) ^ 2 + (x.ofLp 2 - (nu b).ofLp 2) ^ 2 = rr b x ^ 2 -/ simp [rr,ns]
  have M : ∑ k,nn true k x*nn false k x=(rr true x^2+rr false x^2-196/25)/(2*rr true x*rr false x) := by
    simp only [nn,Fin.sum_univ_three];field_simp;simp [rr,ns,nu,Z];/-> ⊢ (x.ofLp 0 * x.ofLp 0 + x.ofLp 1 * x.ofLp 1 + (x.ofLp 2 + 1.4) * (x.ofLp 2 - 1.4)) * 25 * 2 = (x.ofLp 0 ^ 2 + x.ofLp 1 ^ 2 + (x.ofLp 2 + 1.4) ^ 2 + (x.ofLp 0 ^ 2 + x.ofLp 1 ^ 2 + (x.ofLp 2 - 1.4) ^ 2)) * 25 - 196 -/ ring
  let a:= -ev PA.x x*ww x^2-ev PA x^2
  let b:=ev PB.y x-ev PB x^2
  let c:=ev PA.y x-ev PB.x x*ww x^2-2*ev PA x*ev PB x
  let u:=(ev PA x+ev PB x)/rr true x
  let v:=(ev PA x-ev PB x)/rr false x
  have e : ∑ k,(dl k x-fl k x*fl k x)/2=a+b+(a-b)*(∑ k,nn true k x*nn false k x)+u+v := by
    linear_combination (norm:=skip) (a+b+c-u)/2*N true+(a+b-c-v)/2*N false
    --> ⊢ ∑ k, (dl k x - fl k x * fl k x) / 2 + ((a + b + c - u) / 2 * 1 + (a + b - c - v) / 2 * 1) - (… + ((a + b + c - u) / 2 * ∑ k, nn true k x ^ 2 + (a + b - c - v) / 2 * ∑ k, nn false k x ^ 2)) = 0
    simp only [Fin.sum_univ_three,dl,fl,de,dn,a,b,c,u,v];ring
  have k:=mul_nonneg (show 0 ≤ (rr true x+rr false x)^2/(2*rr true x*rr false x) by positivity) (sub_nonneg.2 (FFb h (tri x).1 (tri x).2.1 (tri x).2.2))
  --> k : 0 ≤ (rr true x + rr false x) ^ 2 / (2 * rr true x * rr false x) * (FF (rr true x + rr false x)⁻¹ (rr true x - rr false x) - 2 * rr true x * rr false x / (rr true x + rr false x) ^ 2 * ↑La * min (min (rr true x) (rr false x)) ↑Ra)
  rw [e,M,←sub_nonneg];refine k.trans_eq ?_
  --> ⊢ (rr true x + rr false x) ^ 2 / (2 * rr true x * rr false x) * (FF (rr true x + rr false x)⁻¹ (rr true x - rr false x) - 2 * rr true x * rr false x / (rr true x + rr false x) ^ 2 * ↑La * min (min (rr true x) (rr false x)) ↑Ra) = a + b + (a - b) * ((rr true x ^ 2 + rr false x ^ 2 - 196 / 25) / (2 * rr true x * rr false x)) + u + v - (E0 + ↑La * rho x + …)
  simp only [a,b,u,v,FF,ev,ww,rho];generalize hw:(rr true x+rr false x)⁻¹=w
  --> w : ℝ;  hw : (rr true x + rr false x)⁻¹ = w  ⊢ (long)
  generalize PA.e w _=a,PB.e w _=b,PA.x.e w _=c,PB.y.e w _=d
  --> e : ∑ k, (dl k x - fl k x * fl k x) / 2 = a✝ + b✝ + (a✝ - b✝) * ∑ k, nn true k x * nn false k x + u + v
  --> d : ℝ
  --> ⊢ … * ((1 - 196 / 25 * w ^ 2) * (-w ^ 2 * c - a ^ 2) + w ^ 2 * ((196 / 25 - (rr true x - rr false x) ^ 2) * (d - b ^ 2) - 2 * (rr true x - rr false x) * b) + 2 * w * a - 8 * w - (1 - (rr true x - rr false x) ^ 2 * w ^ 2) / 2 * E0 - …) = -c * w ^ 2 - a ^ 2 + (d - b ^ 2) + (-c * w ^ 2 - a ^ 2 - (d - b ^ 2)) * … + (a + b) / rr true x + (a - b) / rr false x - (E0 + ↑La * min (min (rr true x) (rr false x)) ↑Ra + …)
  subst hw;field_simp;ring
lemma dfl (x k) (p:∀ b,0<rr b x) : HasDerivAt (fun t:ℝ=>fl k (x+t•EuclideanSpace.single k 1)) (dl k x) 0 := by
  let y (t:ℝ):Space:=x+t•EuclideanSpace.single k 1
  have y0:y 0=x := by simp [y]
  have R (b) : HasDerivAt (fun t=>rr b (y t)) (nn b k x) 0 := by
    have := (dsq x (nu b) k).sqrt (by simpa [rr] using (p b).ne')
    --> this : HasDerivAt (fun y => √(‖x + y • EuclideanSpace.single k 1 - nu b‖ ^ 2)) (2 * (x.ofLp k - (nu b).ofLp k) / (2 * √(‖x + 0 • EuclideanSpace.single k 1 - nu b‖ ^ 2))) 0
    simpa [rr,nn,y,mul_div_mul_left] using this
  have N (b) : HasDerivAt (fun t=>nn b k (y t)) (dn b k x) 0 := by
    have d:HasDerivAt (fun t=>y t k-nu b k) 1 0 := by simpa [y] using (hasDerivAt_id' (0:ℝ)).const_add (x k)
    have q:=p b
    --> q : 0 < rr b x
    refine (d.div (R b) (by rw [y0];exact q.ne')).congr_deriv ?_
    --> ⊢ (1 * rr b (y 0) - ((y 0).ofLp k - (nu b).ofLp k) * nn b k x) / rr b (y 0) ^ 2 = dn b k x
    simp only [y0,dn,nn];/-> ⊢ (1 * rr b x - (x.ofLp k - (nu b).ofLp k) * ((x.ofLp k - (nu b).ofLp k) / rr b x)) / rr b x ^ 2 = (1 - (x.ofLp k - (nu b).ofLp k) / rr b x * ((x.ofLp k - (nu b).ofLp k) / rr b x)) * (rr b x)⁻¹ -/ field_simp
  have W:=((R true).fun_add (R false)).fun_inv (by rw [y0];/-> ⊢ rr true x + rr false x ≠ 0 -/ exact (add_pos (p _) (p _)).ne')
  --> W : HasDerivAt (fun i => (rr true (y i) + rr false (y i))⁻¹) (-(nn true k x + nn false k x) / (rr true (y 0) + rr false (y 0)) ^ 2) 0
  have E (q:Po) : HasDerivAt (fun t=>ev q (y t)) (de q k x) 0 := by
    induction q with
    --> a : ℝ  ⊢ HasDerivAt (fun t => ev (Po.c a) (y t)) (de (Po.c a) k x) 0
    | c a => simpa [de,ev,Po.e,Po.x,Po.y] using hasDerivAt_const (0:ℝ) a
    | t a i j q ih =>
      --> a : ℝ;  i j : ℕ;  ih : HasDerivAt (fun t => ev q (y t)) (de q k x) 0
      --> ⊢ HasDerivAt (fun t => ev (Po.t a i j q) (y t)) (de (Po.t a i j q) k x) 0
      refine ((((W.fun_pow i).const_mul a).fun_mul (((R true).fun_sub (R false)).fun_pow j)).fun_add ih).congr_deriv ?_
      --> ⊢ a * (↑i * (rr true (y 0) + rr false (y 0))⁻¹ ^ (i - 1) * (-(nn true k x + nn false k x) / (rr true (y 0) + rr false (y 0)) ^ 2)) * (rr true (y 0) - rr false (y 0)) ^ j + a * (rr true (y 0) + rr false (y 0))⁻¹ ^ i * (↑j * (rr true (y 0) - rr false (y 0)) ^ (j - 1) * (nn true k x - nn false k x)) + de q k x = de (Po.t a i j q) k x
      simp only [y0,de,ev,Po.e,Po.x,Po.y,ww,div_eq_mul_inv,←inv_pow];ring
  refine (((E PA).fun_mul ((N true).fun_add (N false))).fun_add ((E PB).fun_mul ((N true).fun_sub (N false)))).congr_deriv ?_
  --> ⊢ de PA k x * (nn true k (y 0) + nn false k (y 0)) + ev PA (y 0) * (dn true k x + dn false k x) + (de PB k x * (nn true k (y 0) - nn false k (y 0)) + ev PB (y 0) * (dn true k x - dn false k x)) = dl k x
  simp only [y0,dl];/-> ⊢ de PA k x * (nn true k x + nn false k x) + ev PA x * (dn true k x + dn false k x) + (de PB k x * (nn true k x - nn false k x) + ev PB x * (dn true k x - dn false k x)) = de PA k x * (nn true k x + nn false k x) + de PB k x * (nn true k x - nn false k x) + (ev PA x + ev PB x) * dn true k x + (ev PA x - ev PB x) * dn false k x -/ ring
def LI (f:X→ℝ) := ∀ u:X→ℝ,Continuous u→HasCompactSupport u→Integrable fun x=>f x*u x
def MU (f:X→ℝ) := ∀ g,LI g→LI fun x=>f x*g x
section
variable {f g:X→ℝ}
lemma LI.add (a:LI f) (b:LI g) : LI fun x=>f x+g x := fun u c s=>by simp only [add_mul];/-> ⊢ Integrable (fun x => f x * u x + g x * u x) volume -/ exact (a u c s).add (b u c s)
lemma LI.sub (a:LI f) (b:LI g) : LI fun x=>f x-g x := fun u c s=>by simp only [sub_mul];/-> ⊢ Integrable (fun x => f x * u x - g x * u x) volume -/ exact (a u c s).sub (b u c s)
lemma LI.sum {f:Fin 6→X→ℝ} (a:∀ i,LI (f i)) : LI fun x=>∑ i,f i x := fun u c s=>by simp only [sum_mul];/-> ⊢ Integrable (fun x => ∑ i, f i x * u x) volume -/ exact integrable_finset_sum _ fun i _=>a i u c s
lemma MU.add (a:MU f) (b:MU g) : MU fun x=>f x+g x := fun u c=>by simp only [add_mul];/-> ⊢ LI fun x => f x * u x + g x * u x -/ exact (a u c).add (b u c)
lemma MU.sub (a:MU f) (b:MU g) : MU fun x=>f x-g x := fun u c=>by simp only [sub_mul];/-> ⊢ LI fun x => f x * u x - g x * u x -/ exact (a u c).sub (b u c)
lemma MU.mul (a:MU f) (b:MU g) : MU fun x=>f x*g x := fun u c=>by simp only [mul_assoc];/-> ⊢ LI fun x => f x * (g x * u x) -/ exact a _ (b u c)
lemma muc (a:Continuous f) : MU f := fun g h u c s=>(h (f*u) (a.mul c) s.mul_left).congr (.of_forall fun x=>by simp only [Pi.mul_apply];/-> ⊢ g x * (f x * u x) = f x * g x * u x -/ ring)
lemma MU.li (a:MU f) : LI f := by simpa using a (fun _=>1) fun u c s=>by simpa using c.integrable_of_hasCompactSupport s
lemma lig (h:Integrable fun x:X=>(∏ l,ga 1 0 (x l))*f x) : LI f := by
  intro u c s
  --> u : X → ℝ;  c : Continuous u;  s : HasCompactSupport u  ⊢ Integrable (fun x => f x * u x) volume
  have p (x:X) : (∏ l,ga 1 0 (x l))≠0 := by unfold ga;/-> ⊢ ∏ l, rexp (-1 * ‖x l - 0‖ ^ 2) ≠ 0 -/ positivity
  have C:Continuous fun x:X=>u x*(∏ l,ga 1 0 (x l))⁻¹ := c.mul (Continuous.inv₀ (by unfold ga;fun_prop) p)
  obtain ⟨b,B⟩:=C.bounded_above_of_compact_support s.mul_right
  --> b : ℝ;  B : ∀ (x : X), ‖u x * (∏ l, ga 1 0 (x l))⁻¹‖ ≤ b
  exact (h.bdd_mul C.aestronglyMeasurable (.of_forall B)).congr (.of_forall fun x=>by have:=p x;dsimp only;/-> x : X;  this : ∏ l, ga 1 0 (x l) ≠ 0  ⊢ u x * (∏ l, ga 1 0 (x l))⁻¹ * ((∏ l, ga 1 0 (x l)) * f x) = f x * u x -/ field_simp)
lemma ibp (v:X) (a:Integrable f) (b:Integrable g) (m:Measurable g) (d:∀ᵐ x:X,∀ t:ℝ,HasDerivAt (fun s:ℝ=>f (x+t•v+s•v)) (g (x+t•v)) 0) : HI g 0 := by
  have I:Integrable (Function.uncurry fun (t:ℝ) (x:X)=>g (x+t•v)) ((volume.restrict (Set.Ioc 0 1)).prod volume) := by
    refine (integrable_prod_iff (Measurable.aestronglyMeasurable (by unfold Function.uncurry;fun_prop))).2 ⟨.of_forall fun t=>b.comp_add_right (t•v),?_⟩
    --> ⊢ Integrable (fun x => ∫ (y : X), ‖Function.uncurry (fun t x => g (x + t • v)) (x, y)‖) (volume.restrict (Set.Ioc 0 1))
    simp only [Function.uncurry,integral_add_right_eq_self (fun x=>‖g x‖)];/-> ⊢ Integrable (fun x => ∫ (x : X), ‖g x‖ ∂volume) (volume.restrict (Set.Ioc 0 1)) -/ exact integrable_const _
  have e:=integral_integral_swap I
  --> e : ∫ (x : ℝ) in Set.Ioc 0 1, ∫ (y : X), g (y + x • v) = ∫ (y : X), ∫ (x : ℝ) in Set.Ioc 0 1, g (y + x • v)
  simp [integral_add_right_eq_self g] at e
  --> e : ∫ (x : X), g x ∂volume = ∫ (y : X), ∫ (x : ℝ) in Set.Ioc 0 1, g (y + x • v)
  refine ⟨b,e.trans ((integral_congr_ae (g:=fun x=>f (x+v)-f x) ?_).trans ?_)⟩
  --> ⊢ (fun y => ∫ (x : ℝ) in Set.Ioc 0 1, g (y + x • v)) =ᵐ[volume] fun x => f (x + v) - f x
  · filter_upwards [d,I.prod_left_ae] with x h i
    --> x : X;  h : ∀ (t : ℝ), HasDerivAt (fun s => f (x + t • v + s • v)) (g (x + t • v)) 0
    --> i : Integrable (fun x_1 => Function.uncurry (fun t x => g (x + t • v)) (x_1, x)) (volume.restrict (Set.Ioc 0 1))
    --> ⊢ ∫ (x_1 : ℝ) in Set.Ioc 0 1, g (x + x_1 • v) = f (x + v) - f x
    rw [←intervalIntegral.integral_of_le zero_le_one,intervalIntegral.integral_eq_sub_of_hasDerivAt (f:=fun t=>f (x+t•v)) (f':=fun t=>g (x+t•v)) (fun t _=>?_) ((intervalIntegrable_iff_integrableOn_Ioc_of_le zero_le_one).2 i)]
    --> ⊢ f (x + 1 • v) - f (x + 0 • v) = f (x + v) - f x
    · simp
    --> t : ℝ;  x✝ : t ∈ Set.uIcc 0 1  ⊢ HasDerivAt (fun t => f (x + t • v)) (g (x + t • v)) t
    have := HasDerivAt.comp_sub_const t t (by rw [sub_self];/-> ⊢ HasDerivAt ?m.349 ?m.350 0 -/ exact h t)
    --> this : HasDerivAt (fun x_1 => f (x + t • v + (x_1 - t) • v)) (g (x + t • v)) t
    simpa [sub_smul] using this
  --> ⊢ ∫ (a : X), f (a + v) - f a = 0
  · rw [integral_sub (a.comp_add_right v) a,integral_add_right_eq_self,sub_self]
end
lemma liV (i c) : LI fun x=>‖x i-c‖⁻¹ := lig ((hp1 (fun _:Fin 6=>gi one_pos 0) i (gv one_pos 0 c)).to (fun x=>by rw [pull i];ring) rfl).1
lemma liP : LI states.potential := by
  rw [funext pot]
  refine (LI.sum fun i=>(LI.sum fun j=>?_).sub (muc continuous_const _ ((liV i _).add (liV i _)))).add (muc continuous_const).li
  split_ifs with e
  · exact lig (hp2 (fun _=>gi one_pos 0) i j e.ne (gee one_pos one_pos 0 0)).1
  · exact (muc continuous_const).li
lemma aen (f:X→ℝ) (l:IsLinearMap ℝ f) (v) (h:f v≠0) : ∀ᵐ x,f x≠0 :=
  compl_mem_ae_iff.2 (Measure.addHaar_submodule volume (LinearMap.ker (l.mk' f)) fun e=>h (Submodule.eq_top_iff'.1 e v))
lemma aer (i k) : ∀ᵐ x:X,∀ (t:ℝ) b,0<rr b ((x+t•ee i k) i) := by
  have this (l) := aen (fun x=>x i l) ⟨by simp,by simp⟩ (ee i l) (by simp [ee])
  --> this : ∀ (l : Fin 3), ∀ᵐ (x : X), (x i).ofLp l ≠ 0
  filter_upwards [this 0,this 1] with x p q t b
  --> x : X;  p : (x i).ofLp 0 ≠ 0;  q : (x i).ofLp 1 ≠ 0;  t : ℝ;  b : Bool
  refine norm_pos_iff.2 fun e=>?_
  --> e : (x + t • ee i k) i - nu b = 0  ⊢ False
  have u:=congrArg (fun x:Space=>x 0) e
  --> u : ((x + t • ee i k) i - nu b).ofLp 0 = WithLp.ofLp 0 0
  have v:=congrArg (fun x:Space=>x 1) e
  --> v : ((x + t • ee i k) i - nu b).ofLp 1 = WithLp.ofLp 0 1
  fin_cases k <;> simp [ee,nu,Z,p,q] at u v
@[fun_prop] lemma rrc (b) : Continuous (rr b) := by unfold rr;/-> ⊢ Continuous fun x => ‖x - nu b‖ -/ fun_prop
@[fun_prop] lemma wwc : Continuous ww := Continuous.inv₀ (by fun_prop) fun x=>by linarith [(tri x).1]
@[fun_prop] lemma evc (p) : Continuous (ev p) := by
  unfold ev;induction p with
  --> a : ℝ  ⊢ Continuous fun x => (Po.c a).e (ww x) (rr true x - rr false x)
  | c a => exact continuous_const
  --> a : ℝ;  i j : ℕ;  h : Continuous fun x => p.e (ww x) (rr true x - rr false x)
  --> ⊢ Continuous fun x => (Po.t a i j p).e (ww x) (rr true x - rr false x)
  | t a i j p h => exact Continuous.fun_add (by fun_prop) h
lemma lower (h:Facts) (f) (s:states.IsState f) : 6*E0+Co+40/7 ≤ states.energy f := by
  obtain ⟨sm,cs,-,n⟩:=s
  --> sm : ContDiff ℝ (↑⊤) f;  cs : HasCompactSupport f;  n : ∫ (x : Fin 6 → Space), f x ^ 2 = 1
  let D (i k x):=fderiv ℝ f x (ee i k)
  have c:=sm.continuous
  --> c : Continuous f
  have dc (i k):Continuous (D i k):=(sm.continuous_fderiv (by simp)).clm_apply continuous_const
  have Q {g} (l:LI g) : Integrable fun x=>g x*f x^2 := by simp only [sq];/-> ⊢ Integrable (fun x => g x * (f x * f x)) volume -/ exact l _ (c.mul c) cs.mul_left
  have I (i k) : HI (fun x=>dl k (x i)*f x^2+fl k (x i)*(2*D i k x*f x)) 0 := by
    have N (b) : MU fun x=>nn b k (x i) := fun g l u c s=>by
      --> b : Bool;  g : X → ℝ;  l : LI g;  u : X → ℝ;  c : Continuous u;  s : HasCompactSupport u
      --> ⊢ Integrable (fun x => (fun x => (fun x => nn b k (x i)) x * g x) x * u x) volume
      simp only [mul_assoc]
      --> ⊢ Integrable (fun x => nn b k (x i) * (g x * u x)) volume
      refine (l u c s).bdd_mul (c:=1) (Measurable.aestronglyMeasurable (by unfold nn;fun_prop)) (.of_forall fun x=>?_)
      --> x : X  ⊢ ‖nn b k (x i)‖ ≤ 1
      rw [nn,norm_div,rr,norm_norm];/-> ⊢ ‖(x i).ofLp k - (nu b).ofLp k‖ / ‖x i - nu b‖ ≤ 1 -/ exact div_le_one_of_le₀ (PiLp.norm_apply_le (x i-nu b) k) (norm_nonneg _)
    have E (p) : MU fun x=>ev p (x i) := muc (by fun_prop)
    have W : MU fun x=>ww (x i) := muc (by fun_prop)
    have P:=(N true).add (N false)
    --> P : MU fun x => nn true k (x i) + nn false k (x i)
    have M:=(N true).sub (N false)
    --> M : MU fun x => nn true k (x i) - nn false k (x i)
    have F:LI fun x=>fl k (x i):=(((E PA).mul P).add ((E PB).mul M)).li
    have A (p:Po):=((E p.y).mul M).sub (((E p.x).mul (W.mul W)).mul P)
    --> A : ∀ (p : Po), MU fun x => ev p.y (x i) * (nn true k (x i) - nn false k (x i)) - ev p.x (x i) * (ww (x i) * ww (x i)) * (nn true k (x i) + nn false k (x i))
    have B (b):=((muc (continuous_const (y:=1))).sub ((N b).mul (N b))) _ (liV i (nu b))
    --> B : ∀ (b : Bool), LI fun x => (fun x => 1 - nn b k (x i) * nn b k (x i)) x * ‖x i - nu b‖⁻¹
    have G:LI fun x=>dl k (x i):=((((A PA).mul P).add ((A PB).mul M)).li.add (((E PA).add (E PB)) _ (B true))).add (((E PA).sub (E PB)) _ (B false))
    have d:=dc i k
    --> d : Continuous (D i k)
    refine ibp (ee i k) (Q F) ((Q G).add (F _ (by fun_prop) cs.mul_left)) (by unfold dl fl de dn nn;fun_prop) ?_
    --> ⊢ ∀ᵐ (x : X), ∀ (t : ℝ), HasDerivAt (fun s => fl k ((x + t • ee i k + s • ee i k) i) * f (x + t • ee i k + s • ee i k) ^ 2) (dl k ((x + t • ee i k) i) * f (x + t • ee i k) ^ 2 + fl k ((x + t • ee i k) i) * (2 * D i k (x + t • ee i k) * f (x + t • ee i k))) 0
    filter_upwards [aer i k] with x p t
    --> x : X;  p : ∀ (t : ℝ) (b : Bool), 0 < rr b ((x + t • ee i k) i);  t : ℝ
    have p:=p t
    --> p : ∀ (b : Bool), 0 < rr b ((x + t • ee i k) i)
    generalize x+t•ee i k=y at *
    --> y : X;  p : ∀ (b : Bool), 0 < rr b (y i)
    --> ⊢ HasDerivAt (fun s => fl k ((y + s • ee i k) i) * f (y + s • ee i k) ^ 2) (dl k (y i) * f y ^ 2 + fl k (y i) * (2 * D i k y * f y)) 0
    have e (s:ℝ) : (y+s•ee i k) i=y i+s•EuclideanSpace.single k 1 := by simp [ee]
    simp only [e]
    --> ⊢ HasDerivAt (fun s => fl k (y i + s • EuclideanSpace.single k 1) * f (y + s • ee i k) ^ 2) … 0
    refine ((dfl _ k p).fun_mul ((dline sm y (ee i k)).fun_pow 2)).congr_deriv ?_
    --> ⊢ dl k (y i) * f (y + 0 • ee i k) ^ 2 + fl k (y i + 0 • EuclideanSpace.single k 1) * (↑2 * f (y + 0 • ee i k) ^ (2 - 1) * (fderiv ℝ f y) (ee i k)) = dl k (y i) * f y ^ 2 + fl k (y i) * (2 * D i k y * f y)
    simp only [zero_smul,add_zero,D];/-> ⊢ dl k (y i) * f y ^ 2 + fl k (y i) * (↑2 * f y ^ (2 - 1) * (fderiv ℝ f y) (ee i k)) = dl k (y i) * f y ^ 2 + fl k (y i) * (2 * (fderiv ℝ f y) (ee i k) * f y) -/ push_cast <;> ring
  have K (x) : kinetic states.mass f x=∑ i,∑ k,D i k x*D i k x/2 := by simp [kinetic,D,ee,sq,show ∀ i,states.mass i=1 from fun _=>rfl]
  have J:Integrable (kinetic states.mass f) := by
    rw [funext K];/-> ⊢ Integrable (fun x => ∑ i, ∑ k, D i k x * D i k x / 2) volume -/ exact integrable_finset_sum _ fun i _=>integrable_finset_sum _ fun k _=>(((dc i k).mul (dc i k)).integrable_of_hasCompactSupport (cs.fderiv_apply ℝ (ee i k)).mul_left).div_const 2
  have N:HI (fun x=>f x^2) 1:=⟨.of_integral_ne_zero (by simp [n]),n⟩
  have T:=(N.mul (6*E0+Co+40/7)).sub (HI.sum univ fun i _=>HI.sum univ fun k _=>(I i k).mul (1/2))
  --> T : HI (fun x => (6 * E0 + ↑Co + 40 / 7) * f x ^ 2 - ∑ i, ∑ i_1, 1 / 2 * (dl i_1 (x i) * f x ^ 2 + fl i_1 (x i) * (2 * D i i_1 x * f x))) ((6 * E0 + ↑Co + 40 / 7) * 1 - ∑ i, ∑ i, 1 / 2 * 0)
  refine le_of_eq_of_le (by rw [T.2];simp) (integral_mono_ae T.1 (J.add (Q liP)) ?_)
  --> ⊢ (fun x => (6 * E0 + ↑Co + 40 / 7) * f x ^ 2 - ∑ i, ∑ i_1, 1 / 2 * (dl i_1 (x i) * f x ^ 2 + fl i_1 (x i) * (2 * D i i_1 x * f x))) ≤ᵐ[volume] fun x => kinetic states.mass f x + states.potential x * f x ^ 2
  have A:∀ᵐ x:X,∀ i j,j < i→x i≠x j := by
    simp only [ae_all_iff];intro i j e
    --> i j : Fin 6;  e : j < i  ⊢ ∀ᵐ (a : X), a i ≠ a j
    filter_upwards [aen (fun x=>x i 0-x j 0) ⟨fun _ _=>by simp;ring,fun _ _=>by simp;ring⟩ (ee i 0) (by simp [ee,e.ne])] with x p q
    --> x : X;  p : (x i).ofLp 0 - (x j).ofLp 0 ≠ 0;  q : x i = x j  ⊢ False
    simp [q] at p
  filter_upwards [A,ae_all_iff.2 fun i=>aer i 0] with x a b
  --> x : Fin 6 → Space;  a : ∀ (i j : Fin 6), j < i → x i ≠ x j
  --> b : ∀ (i : Fin 6) (t : ℝ) (b : Bool), 0 < rr b ((x + t • ee i 0) i)
  --> ⊢ (6 * E0 + ↑Co + 40 / 7) * f x ^ 2 - ∑ i, ∑ i_1, 1 / 2 * (dl i_1 (x i) * f x ^ 2 + fl i_1 (x i) * (2 * D i i_1 x * f x)) ≤ kinetic states.mass f x + states.potential x * f x ^ 2
  have o:=sum_le_sum (s:=univ) fun i _=>one h (x i) (by simpa only [zero_smul,add_zero] using b i 0)
  --> o : ∑ i, (E0 + ↑La * rho (x i) + 4 * ((rr true (x i))⁻¹ + (rr false (x i))⁻¹)) ≤ ∑ i, ∑ k, (dl k (x i) - fl k (x i) * fl k (x i)) / 2
  have v:6*E0+Co+40/7 ≤ states.potential x+∑ i,∑ k,(dl k (x i)-fl k (x i)*fl k (x i))/2 := by
    simp only [sum_add_distrib,rr,nu,Bool.false_eq_true,↓reduceIte,Fin.sum_const,nsmul_eq_mul,Nat.cast_ofNat] at o
    --> o : 6 * E0 + ∑ x_1, ↑La * rho (x x_1) + ∑ x_1, 4 * (‖x x_1 - Z (-1.4)‖⁻¹ + ‖x x_1 - Z 1.4‖⁻¹) ≤ …
    rw [pot,sum_sub_distrib];/-> ⊢ 6 * E0 + ↑Co + 40 / 7 ≤ (∑ x_1, ∑ j, if j < x_1 then ‖x x_1 - x j‖⁻¹ else 0) - ∑ x_1, 4 * (‖x x_1 - Z (-1.4)‖⁻¹ + ‖x x_1 - Z 1.4‖⁻¹) + 40 / 7 + … -/ linarith [rep x a]
  have v:=mul_le_mul_of_nonneg_right v (sq_nonneg (f x))
  --> v : (6 * E0 + ↑Co + 40 / 7) * f x ^ 2 ≤ (states.potential x + …) * f x ^ 2
  have q:0 ≤ ∑ i,∑ k,(D i k x+fl k (x i)*f x)^2 := by positivity
  simp only [Pi.add_apply,K,Fin.sum_univ_six,Fin.sum_univ_three] at v q ⊢
  linear_combination v+q/2
theorem main : Facts → Claim (-41.3159) ∧ ¬Claim (-27.67619) := by
  intro h
  --> h : Facts
  obtain ⟨f,hf⟩ := upper h
  --> f : Fin 2 → X → ℝ
  --> hf : ∀ (c : Fin 2 → ℝ), ∑ a, c a ^ 2 = 1 → states.IsState (∑ a, c a • f a) ∧ states.energy (∑ a, c a • f a) ≤ -27.6762
  have L : ∀ E∈{E | ∃ ψ : Fin 2 → X → ℝ, ∀ c : Fin 2 → ℝ, ∑ a, c a ^ 2 = 1 → states.IsState (∑ a, c a • ψ a) ∧ states.energy (∑ a, c a • ψ a) ≤ E},6*E0+Co+40/7≤E := by
    rintro E ⟨g,hg⟩
    --> E : ℝ;  g : Fin 2 → X → ℝ
    --> hg : ∀ (c : Fin 2 → ℝ), ∑ a, c a ^ 2 = 1 → states.IsState (∑ a, c a • g a) ∧ states.energy (∑ a, c a • g a) ≤ E
    have := hg ![1,0] (by simp)
    --> this : states.IsState (∑ a, ![1, 0] a • g a) ∧ states.energy (∑ a, ![1, 0] a • g a) ≤ E
    exact (lower h _ this.1).trans this.2
  have a : _≤quantity := le_csInf ⟨_,f,hf⟩ L
  --> a : 6 * E0 + ↑Co + 40 / 7 ≤ quantity
  have b : quantity≤_ := csInf_le ⟨_,L⟩ ⟨f,hf⟩
  --> b : quantity ≤ -27.6762
  norm_num [E0,Co] at a
  --> a : -(2892107 / 70000) ≤ quantity
  unfold Claim; /-> ⊢ -41.3159 ≤ quantity ∧ ¬-27.67619 ≤ quantity -/ constructor <;> linarith
```
